# Energy of a chain of 5 units of nylon 6 (C₃₀H₅₇N₅O₅): bounds proved in Lean

## Problem

I want rigorous lower and upper bounds on the ground-state energy of a chain of 5 units of nylon 6 (C₃₀H₅₇N₅O₅), in hartree. It has 312 electrons, whose total spin is free. The Hamiltonian is the nonrelativistic Coulomb one, with fixed point nuclei, and the energy includes their repulsion. The Lean file below gives their positions in bohr.

## Result

The exact value is between -2709.97 and -1763.8. The bounds differ by 35% of the size of the lower one.

## The claim in Lean 4

```lean
import Mathlib

open MeasureTheory

abbrev Space := EuclideanSpace ℝ (Fin 3)

/-- `N` quantum particles: their masses, their potential energy, and a condition on their wave function. -/
structure Particles (N : ℕ) where
  mass : Fin N → ℝ
  potential : (Fin N → Space) → ℝ
  Allowed : ((Fin N → Space) → ℝ) → Prop

def Particles.IsState {N : ℕ} (S : Particles N) (ψ : (Fin N → Space) → ℝ) : Prop :=
  ContDiff ℝ (⊤ : ℕ∞) ψ ∧ HasCompactSupport ψ ∧ S.Allowed ψ ∧ ∫ x, ψ x ^ 2 = 1

noncomputable def kinetic {N : ℕ} (mass : Fin N → ℝ) (ψ : (Fin N → Space) → ℝ)
    (x : Fin N → Space) : ℝ :=
  ∑ i, ∑ k, fderiv ℝ ψ x (Pi.single i (EuclideanSpace.single k 1)) ^ 2 / (2 * mass i)

noncomputable def Particles.energy {N : ℕ} (S : Particles N) (ψ : (Fin N → Space) → ℝ) : ℝ :=
  ∫ x, (kinetic S.mass ψ x + S.potential x * ψ x ^ 2)

noncomputable def Particles.groundEnergy {N : ℕ} (S : Particles N) : ℝ :=
  sInf (S.energy '' {ψ | S.IsState ψ})

/-- The Pauli principle for electrons, of which the first `up` have spin up and the rest spin down. -/
def Pauli {N : ℕ} (up : ℕ) (ψ : (Fin N → Space) → ℝ) : Prop :=
  ∀ i j : Fin N, i ≠ j → (i.val < up ↔ j.val < up) → ∀ x, ψ (x ∘ Equiv.swap i j) = -ψ x

/-- The Coulomb energy of electrons at `x`, among nuclei given as (charge, position). -/
noncomputable def coulomb {N : ℕ} (nuclei : List (ℝ × Space)) (x : Fin N → Space) : ℝ :=
  ∑ i, ((∑ j ∈ Finset.Iio i, 1 / ‖x i - x j‖) - (nuclei.map fun n => n.1 / ‖x i - n.2‖).sum)

/-- The Coulomb repulsion of the nuclei, with each pair counted once. -/
noncomputable def nuclearRepulsion : List (ℝ × Space) → ℝ
  | [] => 0
  | n :: rest => (rest.map fun m => n.1 * m.1 / ‖n.2 - m.2‖).sum + nuclearRepulsion rest

/-- `N` electrons, `up` of them with spin up, among fixed nuclei. -/
noncomputable def molecule (N up : ℕ) (nuclei : List (ℝ × Space)) : Particles N where
  mass _ := 1
  potential x := coulomb nuclei x + nuclearRepulsion nuclei
  Allowed := Pauli up

/-- The same particles, with a further condition on their wave function. -/
def Particles.restrict {N : ℕ} (S : Particles N) (P : ((Fin N → Space) → ℝ) → Prop) : Particles N :=
  { S with Allowed := fun ψ => S.Allowed ψ ∧ P ψ }

/-- The same particles, with `V` added to their potential energy. -/
def Particles.perturb {N : ℕ} (S : Particles N) (V : (Fin N → Space) → ℝ) : Particles N :=
  { S with potential := fun x => S.potential x + V x }

/-- The energy levels, by the min-max principle. They are counted from 0, with multiplicity. -/
noncomputable def Particles.level {N : ℕ} (S : Particles N) (k : ℕ) : ℝ :=
  sInf {E | ∃ ψ : Fin (k + 1) → (Fin N → Space) → ℝ, ∀ c : Fin (k + 1) → ℝ, ∑ a, c a ^ 2 = 1 →
    S.IsState (∑ a, c a • ψ a) ∧ S.energy (∑ a, c a • ψ a) ≤ E}

noncomputable def mean {N : ℕ} (f ψ : (Fin N → Space) → ℝ) : ℝ :=
  ∫ x, f x * ψ x ^ 2

/-- The value of `A` in the ground state, or its least value if there are several: the lower limit of
`A ψ` as the energy of `ψ` tends to the lowest. -/
noncomputable def Particles.groundValue {N : ℕ} (S : Particles N) (A : ((Fin N → Space) → ℝ) → ℝ) : ℝ :=
  sSup {a | ∃ ε > 0, ∀ ψ, S.IsState ψ → S.energy ψ ≤ S.groundEnergy + ε → a ≤ A ψ}

noncomputable def nuclei : List (ℝ × Space) :=
  [(7, !₂[-0.998, 6.65, -30.073]), (6, !₂[-0.517, 5.96, -27.448]), (6, !₂[-0.467, 3.087, -27.163]),
   (6, !₂[0.263, 2.207, -24.502]), (6, !₂[-1.64, 2.994, -22.465]), (6, !₂[-0.995, 1.878, -19.878]),
   (6, !₂[-1.627, -0.913, -19.646]), (8, !₂[-2.8, -2.106, -21.246]), (7, !₂[-0.789, -1.95, -17.399]),
   (6, !₂[-0.997, -4.645, -16.952]), (6, !₂[-0.873, -5.315, -14.146]), (6, !₂[1.728, -4.807, -12.981]),
   (6, !₂[1.998, -5.839, -10.291]), (6, !₂[0.226, -4.578, -8.39]), (6, !₂[0.711, -5.466, -5.705]),
   (8, !₂[2.344, -7.005, -5.134]), (7, !₂[-0.885, -4.35, -3.974]), (6, !₂[-0.729, -4.897, -1.296]),
   (6, !₂[1.376, -3.387, -0.019]), (6, !₂[1.413, -3.862, 2.831]), (6, !₂[3.681, -2.674, 4.188]),
   … (24 more lines like those above)
   (1, !₂[-3.981, -3.735, 23.877]), (1, !₂[1.467, -2.102, 25.032]), (1, !₂[-1.31, -0.646, 26.225]),
   (1, !₂[0.584, -3.532, 29.46])]

noncomputable def quantity : ℝ :=
  (molecule 312 156 nuclei).groundEnergy

def Claim (bound : ℝ) : Prop :=
  bound ≤ quantity
```

## Numerical facts

These assertions were checked in ball arithmetic. The proof assumes them, as the proposition `Facts` about exact real numbers, with their definitions in the namespace `Numerics`. A body of `...` stands for an array in the certificate.

```python
# Left out here: 62 repetitive lines, which define qm_gauss_derivative, qm_gauss_coefficient, qm_boys_down, qm_hermite_coulomb, qm_expansion, qm_product, qm_overlap, qm_slopes, qm_triple.

@table(97)
def ZZ(i:Nat)->Real: return real(7) if i==0 else real(6) if i==1 else real(6) if i==2 else real(6) if i==3 else real(6) if i==4 else real(6) if i==5 else real(6) if i==6 else real(8) if i==7 else real(7) if i==8 else real(6) if i==9 else real(6) if i==10 else real(6) if i==11 else real(6) if i==12 else real(6) if i==13 else real(6) if i==14 else real(8) if i==15 else real(7) if i==16 else real(6) if i==17 else real(6) if i==18 else real(6) if i==19 else real(6) if i==20 else real(6) if i==21 else real(6) if i==22 else real(8) if i==23 else real(7) if i==24 else real(6) if i==25 else real(6) if i==26 else real(6) if i==27 else real(6) if i==28 else real(6) if i==29 else real(6) if i==30 else real(8) if i==31 else real(7) if i==32 else real(6) if i==33 else real(6) if i==34 else real(6) if i==35 else real(6) if i==36 else real(6) if i==37 else real(6) if i==38 else real(8) if i==39 else real(1) if i==40 else real(1) if i==41 else real(1) if i==42 else real(1) if i==43 else real(1) if i==44 else real(1) if i==45 else real(1) if i==46 else real(1) if i==47 else real(1) if i==48 else real(1) if i==49 else real(1) if i==50 else real(1) if i==51 else real(1) if i==52 else real(1) if i==53 else real(1) if i==54 else real(1) if i==55 else real(1) if i==56 else real(1) if i==57 else real(1) if i==58 else real(1) if i==59 else real(1) if i==60 else real(1) if i==61 else real(1) if i==62 else real(1) if i==63 else real(1) if i==64 else real(1) if i==65 else real(1) if i==66 else real(1) if i==67 else real(1) if i==68 else real(1) if i==69 else real(1) if i==70 else real(1) if i==71 else real(1) if i==72 else real(1) if i==73 else real(1) if i==74 else real(1) if i==75 else real(1) if i==76 else real(1) if i==77 else real(1) if i==78 else real(1) if i==79 else real(1) if i==80 else real(1) if i==81 else real(1) if i==82 else real(1) if i==83 else real(1) if i==84 else real(1) if i==85 else real(1) if i==86 else real(1) if i==87 else real(1) if i==88 else real(1) if i==89 else real(1) if i==90 else real(1) if i==91 else real(1) if i==92 else real(1) if i==93 else real(1) if i==94 else real(1) if i==95 else real(1)
# Left out here: 2 repetitive lines, which define XX.

rep=sum(ZZ(a)*ZZ(b)/sqrt(sum((XX(a,k)-XX(b,k))**2 for k in range(3))) for a in range(97) for b in range(a))

def ga(t:Nat,i:Nat)->Real: ...
def gc(t:Nat,i:Nat)->Real: ...
def gy(t:Nat)->Real: ...
def TT(l:Nat,t:Nat,k:Nat)->Real: ...
def we()->Real: ...
def wn(t:Nat)->Real: ...
def eps()->Real: ...
@table(97)
def ty(i:Nat)->Nat: return 0 if ZZ(i)<2 else 1 if ZZ(i)<6.5 else 2 if ZZ(i)<7.5 else 3
def zt(t:Nat)->Real: return real(1) if t==0 else real(t)+5
def mu(t:Nat)->Real: return 1/sqrt(we()+wn(t))
def ka(t:Nat)->Real: return gy(t)**2/2 if t==0 else gy(t)**2/8
def wt(t:Nat)->Real: return real(0) if t==0 else 3*gy(t)**2/8
def gg(t:Nat,s:Real)->Real: return sum(gc(t,i)*exp(-(ga(t,i)*s)) for i in range(4))
def dd(t:Nat,s:Real)->Real: return sum(gc(t,i)*ga(t,i)*((3-2*(ga(t,i)*s))*exp(-(ga(t,i)*s))) for i in range(4))
def eg(t:Nat,d:Real)->Real: return sum(abs(gc(t,i))*(ga(t,i)*d) for i in range(4))
def ed(t:Nat,d:Real)->Real: return sum(abs(gc(t,i)*ga(t,i))*(5*(ga(t,i)*d)) for i in range(4))
def tg(t:Nat)->Real: return sum(abs(gc(t,i))*exp(-(ga(t,i)*64)) for i in range(4))
def td(t:Nat)->Real: return sum(abs(gc(t,i)*ga(t,i))*3 for i in range(4))
def BB(t:Nat,g:Real,d:Real,h:Real,e:Real)->Real: return g*d+abs(g)*e+h*abs(d)+h*e+ka(t)*(abs(g)+h)**2
def AA(t:Nat,r:Real,g:Real,h:Real)->Real: return zt(t)*(1-erf(mu(t)*r))-gy(t)*max(abs(g)-h,0)**2
def lin(a:Real,b:Real,r:Real,s:Real)->Real: return max(a+r*b,a+s*b)
def cell(t:Nat,k:Nat,r:Real,s:Real)->Real: return max((abs(gg(t,r**2))+eg(t,s**2-r**2))**2-TT(0,t,k),lin(AA(t,r,gg(t,r**2),eg(t,s**2-r**2)),BB(t,gg(t,r**2),dd(t,r**2),eg(t,s**2-r**2),ed(t,s**2-r**2))-TT(1,t,k),r,s))
assert 0<we() and all(0<wn(t) and 0<gy(t) and all(0<ga(t,i) for i in range(4)) for t in range(4))
assert all(ty(i)<4 and ZZ(i)==zt(ty(i)) for i in range(97))
assert all(cell(t,j//256,real(j)/131072,(real(j)+1)/131072)<=0 for t in range(4) for j in range(1048576))
assert all(tg(t)**2<=TT(0,t,4096) and BB(t,0,0,tg(t),td(t))<=TT(1,t,4096) and AA(t,8,0,tg(t))+8*(BB(t,0,0,tg(t),td(t))-TT(1,t,4096))<=0 for t in range(4))
assert all(TT(l,t,k+1)<=TT(l,t,k) for l in range(2) for t in range(4) for k in range(4096))
def srch(n:Nat,k:Nat,r:Real)->Nat: return k if n==0 else srch(n-1,k+2**(n-1),r) if real(k+2**(n-1))<r else srch(n-1,k,r)
def idx(s:Real)->Nat: return 4096 if 64.000000123<s else 0 if s<0.00000000123 else srch(12,0,511.99999*sqrt(s))
def ds(x:Real,a:Real,b:Real)->Real: return max(0,max(a-x,x-b))**2
def val(l:Nat,a:Real,b:Real,c:Real,d:Real,e:Real,f:Real)->Real: return sum(TT(l,ty(i),min(4096,idx(ds(XX(i,0),a,b)+ds(XX(i,1),c,d)+ds(XX(i,2),e,f)))) for i in range(97))
def box(n:Nat,l:Nat,m:Real,a:Real,b:Real,c:Real,d:Real,e:Real,f:Real)->Nat: return 1 if n==0 else 0 if val(l,a,b,c,d,e,f)<m else box(n-1,l,m,a,(a+b)/2,c,d,e,f)+box(n-1,l,m,(a+b)/2,b,c,d,e,f) if n%3==0 else box(n-1,l,m,a,b,c,(c+d)/2,e,f)+box(n-1,l,m,a,b,(c+d)/2,d,e,f) if n%3==1 else box(n-1,l,m,a,b,c,d,e,(e+f)/2)+box(n-1,l,m,a,b,c,d,(e+f)/2,f)
assert all(abs(XX(i,k))<=40 for i in range(97) for k in range(3))
assert box(60,0,1,-40,40,-40,40,-40,40)==0
assert box(60,1,eps(),-40,40,-40,40,-40,40)==0
def sc(m:Real,s:Real)->Real: return 2*m/sqrt(pi)*boys(0,m**2*s)
ons=sum(ZZ(a)*sc(1/sqrt(wn(ty(a))+wn(ty(b))),sum((XX(a,k)-XX(b,k))**2 for k in range(3)))*ZZ(b) for a in range(97) for b in range(97))
assert -2709.97<=show(rep-ons/2-312*(1/sqrt(2*pi*we()))-312*eps()-2*sum(wt(ty(i)) for i in range(97)))

def ex(i:Nat)->Real: ...
def ce(i:Nat,k:Nat)->Real: ...
def co(i:Nat,j:Nat)->Real: ...
@table(236,236)
def SS(i:Nat,j:Nat)->Real: return prod(qm_overlap(ex(i),ce(i,k),0,ex(j),ce(j,k),0) for k in range(3))
@table(156,236)
def SC(i:Nat,j:Nat)->Real: return sum(SS(j,k)*co(i,k) for k in range(236))
@table(156,156)
def WW(i:Nat,j:Nat)->Real: return sum(co(j,l)*SC(i,l) for l in range(236))-sum(WW(k,j)*WW(k,i)/WW(k,k) for k in range(i))
@table(156,236)
def UU(i:Nat,j:Nat)->Real: return (co(i,j)-sum(WW(k,i)/sqrt(WW(k,k))*UU(k,j) for k in range(i)))/sqrt(WW(i,i))
@table(236,236)
def PP(i:Nat,j:Nat)->Real: return sum(UU(k,i)*UU(k,j) for k in range(156))
@table(236,236,3)
def pc(i:Nat,j:Nat,k:Nat)->Real: return (ex(i)*ce(i,k)+ex(j)*ce(j,k))/(ex(i)+ex(j))
@table(236,236)
def KK(i:Nat,j:Nat)->Real: return prod(qm_product(ex(i),ce(i,k),0,ex(j),ce(j,k),0,0) for k in range(3))/(ex(i)+ex(j))
@table(236,236)
def pe(i:Nat,j:Nat)->Real: return ex(i)+ex(j)
def HH(i:Nat,j:Nat)->Real: return sum(prod(qm_slopes(ex(i),ce(i,l),0,ex(j),ce(j,l),0) if l==k else qm_overlap(ex(i),ce(i,l),0,ex(j),ce(j,l),0) for l in range(3)) for k in range(3))/2-sum(ZZ(n)*(2*pi*KK(i,j)*boys(0,pe(i,j)*sum((pc(i,j,k)-XX(n,k))**2 for k in range(3)))) for n in range(97))
def GG(i:Nat,j:Nat,k:Nat,l:Nat)->Real: return 2*pi**2*sqrt(pi/(pe(i,j)+pe(k,l)))*KK(i,j)*KK(k,l)*boys(0,pe(i,j)*pe(k,l)/(pe(i,j)+pe(k,l))*sum((pc(i,j,n)-pc(k,l,n))**2 for n in range(3)))
@table(236,236)
def GD(i:Nat,j:Nat)->Real: return GG(i,j,i,j)
def scr(c:Real,i:Nat,j:Nat,k:Nat,l:Nat)->Real: return 0.0000000001 if c**2*(GD(i,j)*GD(k,l))<0.00000000000000000001 else c*GG(i,j,k,l)
def cf(i:Nat,j:Nat,k:Nat,l:Nat)->Real: return 4*PP(i,j)*PP(k,l)-PP(i,l)*PP(j,k)-PP(i,k)*PP(j,l)
assert all(0<ex(i) for i in range(236))
assert all(0<WW(i,i) for i in range(156))
assert show(rep+sum((PP(i,j)+PP(i,j))*HH(i,j) for i in range(236) for j in range(236))+sum((real(1) if j==i else real(2))*sum((real(1) if l==k else real(2))*scr(cf(i,j,k,l),i,j,k,l) for k in range(236) for l in range(k+1)) for i in range(236) for j in range(i+1))/2)< -1763.8
```

The certificate's arrays, by value or by size: ex: 236; ce: 236 × 3; co: 156 × 236; ga: 4 × 4; gc: 4 × 4; gy = [1.761955834310639, 6.016591476333392, 7.029302802261907, 8.087092222297093]; TT: 2 × 4 × 4097; we = 0.19066672860319153; wn = [0.763168057541765, 1.121091824173431, 0.6264756108828536, 0.28450271600395616]; eps = 1.2583532614467112.

The calls to `show` printed:

```text
[-2709.963418024176711342457 +/- 1.73e-22]
[-1763.848462581151050791245 +/- 1.31e-22]
```

## Proof

Comments that start with `-->` or `/->` are Lean's own output: what is new in the first goal and its hypotheses before the next tactic, apart from very long entries. In them, … is a subterm that hasn't changed since that goal or hypothesis was last shown.

```lean
-- Left out here: 1316 repetitive declarations (Config, unit, unitOf, …, newton_shells).
section
open QM Numerics
noncomputable def pos (X:ℕ→ℕ→ℝ) (i:ℕ) : Space := !₂[X i 0,X i 1,X i 2]
lemma pos_ap (X i) (k:Fin 3) : pos X i k=X i k := by fin_cases k <;> rfl
set_option maxRecDepth 20000 in
lemma nuc : nuclei=nucleiOf 97 ZZ XX := rfl
lemma nrep : nuclearRepulsion nuclei=rep := by rw [nuc,nuclearRepulsion_nucleiOf];/-> ⊢ ∑ a ∈ Finset.range 97, ∑ b ∈ Finset.range a, ZZ a * ZZ b / √(∑ k ∈ Finset.range 3, (XX a k - XX b k) ^ 2) = rep -/ rfl
lemma nsum (y:Space) : (nuclei.map fun n=>n.1/‖y-n.2‖).sum=∑ a∈Finset.range 97,ZZ a/‖y-pos XX a‖ := by rw [nuc,sum_nucleiOf];/-> ⊢ ∑ a ∈ Finset.range 97, (ZZ a, !₂[XX a 0, XX a 1, XX a 2]).1 / ‖y - (ZZ a, !₂[XX a 0, XX a 1, XX a 2]).2‖ = … -/ rfl
lemma nsq (x:Space) : ‖x‖^2=x 0^2+x 1^2+x 2^2 := by simp [EuclideanSpace.norm_sq_eq,Fin.sum_univ_three]
lemma s3 (f:ℕ→ℝ) : ∑ i∈Finset.range 3,f i=f 0+f 1+f 2 := by simp [Finset.sum_range_succ]
end

-- Module An
section
open QM Numerics Finset Real
lemma erfm : Monotone Numerics.erf := fun a b h=>by
 simpa [softCoulomb_eq_erf _ one_ne_zero] using softCoulomb_mono 1 h
lemma eb {u c:ℝ} (h:0≤u) (k:2≤c) : |(c-2*u)*exp (-u)|≤c := by
 rw [abs_mul,abs_exp,exp_neg,mul_inv_le_iff₀ (exp_pos _),abs_le]
 --> ⊢ -(c * rexp u) ≤ c - 2 * u ∧ c - 2 * u ≤ c * rexp u
 constructor <;> nlinarith [add_one_le_exp u]
lemma lip1 {u v:ℝ} (h:0≤u) (k:u≤v) : |exp (-v)-exp (-u)|≤v-u := by
 simpa using norm_image_sub_le_of_norm_deriv_le_segment' (a:=u) (b:=v) (C:=1) (fun x _=>(hasDerivAt_neg x).exp.hasDerivWithinAt) (fun x p=>by simp;linarith [p.1]) v ⟨k,le_rfl⟩
lemma lip2 {u v:ℝ} (h:0≤u) (k:u≤v) : |(3-2*v)*exp (-v)-(3-2*u)*exp (-u)|≤5*(v-u) :=
 norm_image_sub_le_of_norm_deriv_le_segment' (f:=fun x=>(3-2*x)*exp (-x)) (f':=fun x=> -((5-2*x)*exp (-x))) (fun x _=>(((((hasDerivAt_id' x).const_mul 2).const_sub 3).mul (hasDerivAt_neg x).exp).congr_deriv (by ring)).hasDerivWithinAt) (fun x p=>by rw [norm_neg];exact eb (h.trans p.1) (by norm_num)) v ⟨k,le_rfl⟩
lemma sb {c f e:ℕ→ℝ} (h:∀i<4,|f i|≤e i) : |∑ i∈range 4,c i*f i|≤∑ i∈range 4,|c i| *e i :=
 (abs_sum_le_sum_abs _ _).trans (sum_le_sum fun i k=>by rw [abs_mul];gcongr;/-> ⊢ |f i| ≤ e i -/ exact h i (mem_range.1 k))
lemma pm {f g:Space→ℝ} (a:ContDiff ℝ (⊤:ℕ∞) f) (b:ContDiff ℝ (⊤:ℕ∞) g) (v x) : pd v (fun x=>f x*g x) x=f x*pd v g x+g x*pd v f x := by
 simp [pd,fderiv_fun_mul (a.differentiable (by simp) x) (b.differentiable (by simp) x)]
lemma psm {f:Space→ℝ} (a:ContDiff ℝ (⊤:ℕ∞) f) (v) : ContDiff ℝ (⊤:ℕ∞) (pd v f) := (a.fderiv_right (by simp)).clm_apply contDiff_const
lemma psu {f:ℕ→Space→ℝ} (a:∀i,ContDiff ℝ (⊤:ℕ∞) (f i)) (c:ℕ→ℝ) (v) : pd v (fun x=>∑ i∈range 4,c i*f i x)=fun x=>∑ i∈range 4,c i*pd v (f i) x := by
 ext x
 --> x : Space  ⊢ pd v (fun x => ∑ i ∈ range 4, c i * f i x) x = ∑ i ∈ range 4, c i * pd v (f i) x
 rw [pd,(HasFDerivAt.fun_sum fun i _=>((a i).differentiable (by simp) x).hasFDerivAt.const_mul (c i)).fderiv];/-> ⊢ (∑ i ∈ range 4, c i • fderiv ℝ (f i) x) v = ∑ i ∈ range 4, c i * pd v (f i) x -/ simp [pd]
lemma lapg (a c:ℕ→ℝ) (A x) : lap (fun x=>∑ i∈range 4,c i*gto (a i) A 0 x) x= -2*∑ i∈range 4,c i*a i*((3-2*(a i*‖x-A‖^2))*exp (-(a i*‖x-A‖^2))) := by
 have s (i):ContDiff ℝ (⊤:ℕ∞) (gto (a i) A 0):=by fun_prop
 simp only [lap,psu s,psu (fun i=>psm (s i) _)]
 --> ⊢ ∑ x_1, ∑ i ∈ range 4, c i * pd (unit x_1) (pd (unit x_1) (gto (a i) A 0)) x = …
 rw [sum_comm,mul_sum];refine sum_congr rfl fun i _=>?_
 --> i : ℕ;  x✝ : i ∈ range 4  ⊢ ∑ x_1, … = -2 * (c i * a i * …)
 rw [←mul_sum,←lap,lap_gto]
 --> ⊢ c i * (fun x => ∑ k, (↑(0 k) * (↑(0 k) - 1) * gto (a i) A (Function.update 0 k (0 k - 2)) x - 2 * a i * (2 * ↑(0 k) + 1) * gto (a i) A 0 x + 4 * a i ^ 2 * gto (a i) A (Function.update 0 k (0 k + 2)) x)) x = …
 simp [gto,Fin.sum_univ_three,Fin.prod_univ_three,nsq];ring
lemma loc {g u V:Space→ℝ} (s:ContDiff ℝ (⊤:ℕ∞) g) (t:Trial g) (l:Continuous (lap g)) (h:Test u) (w:Weight V) :
 Integrable (fun x=>g x^2*gradSq u x/2+(V x*g x^2-g x*lap g x/2)*u x^2) ∧
 ∫ x,(g x^2*gradSq u x/2+(V x*g x^2-g x*lap g x/2)*u x^2)=form₁ V (fun x=>g x*u x) (fun x=>g x*u x) := by
 let F (k:Fin 3) (x):=(g x*u x)*(pd (unit k) g x*u x)
 have T (k):Test (F k):=⟨(s.mul h.1).mul ((psm s _).mul h.1),h.2.mul_left.mul_left⟩
 have I (k):Integrable (pd (unit k) (F k)):=by have:=T k;/-> this : Test (F k) -/ fun_prop
 have Z (k):∫ x,pd (unit k) (F k) x=0:=by
  have:=integral_mul_fderiv_eq_neg_fderiv_mul_of_integrable (μ:=volume) (f:=fun _=>(1:ℝ)) (g:=F k) (v:=unit k) (by simp) (by simp only [one_mul];exact I k) (by have:=T k;fun_prop) (by intros;fun_prop) (by intros;/-> x✝ : Space;  a✝ : x✝ ∈ tsupport fun x => 1  ⊢ DifferentiableAt ℝ (F k) x✝ -/ exact (T k).1.differentiable (by simp) _)
  --> this : ∫ (x : Space), 1 * (fderiv ℝ (F k) x) (unit k) = -∫ (x : Space), (fderiv ℝ (fun x => 1) x) (unit k) * F k x
  simpa [pd] using this
 let G (x):=g x*u x
 have TG:Test G:=⟨s.mul h.1,h.2.mul_left⟩
 have J:Integrable fun x=>∑ k,pd (unit k) G x*pd (unit k) G x/2+V x*(G x*G x):=by clear_value G;fun_prop
 have K:=(integrable_finset_sum univ fun k _=>I k).div_const 2
 --> K : Integrable (fun x => (∑ i, pd (unit i) (F i) x) / 2) volume
 have E (x):g x^2*gradSq u x/2+(V x*g x^2-g x*lap g x/2)*u x^2=(∑ k,pd (unit k) G x*pd (unit k) G x/2+V x*(G x*G x))-(∑ k,pd (unit k) (F k) x)/2:=by
  simp only [F,G,pm (s.mul h.1) ((psm s _).mul h.1),pm s h.1,pm (psm s _) h.1,gradSq,lap,Fin.sum_univ_three];ring
 simp only [E]
 --> ⊢ Integrable (fun x => ∑ k, pd (unit k) G x * pd (unit k) G x / 2 + V x * (G x * G x) - (∑ k, pd (unit k) (F k) x) / 2) volume ∧ ∫ (x : Space), ∑ k, pd (unit k) G x * pd (unit k) G x / 2 + V x * (G x * G x) - (∑ k, pd (unit k) (F k) x) / 2 = …
 refine ⟨J.sub K,?_⟩
 --> ⊢ ∫ (x : Space), ∑ k, pd (unit k) G x * pd (unit k) G x / 2 + V x * (G x * G x) - (∑ k, pd (unit k) (F k) x) / 2 = form₁ V (fun x => g x * u x) fun x => g x * u x
 rw [integral_sub J K,integral_div,integral_finset_sum _ fun k _=>I k]
 --> ⊢ (∫ (a : Space), ∑ k, pd (unit k) G a * pd (unit k) G a / 2 + V a * (G a * G a)) - (∑ i, ∫ (a : Space), pd (unit i) (F i) a) / 2 = …
 simp only [Z,sum_const_zero,zero_div,sub_zero];/-> ⊢ ∫ (a : Space), … = … -/ rfl
end

-- Module Lo
def Lo.Facts : Prop :=
  (((0 : ℝ) < (Numerics.«we»)) ∧ (∀ «t» : ℕ, «t» < (4 : ℕ) → (((0 : ℝ) < (Numerics.«wn» «t»)) ∧ (((0 : ℝ) < (Numerics.«gy» «t»)) ∧ (∀ «i» : ℕ, «i» < (4 : ℕ) → ((0 : ℝ) < (Numerics.«ga» «t» «i»))))))) ∧
  (∀ «i» : ℕ, «i» < (97 : ℕ) → (((Numerics.«ty» «i») < (4 : ℕ)) ∧ … (the rest restates the numerics in Lean)
section
open QM Numerics Finset Real
noncomputable def rad (l t:ℕ) (r:ℝ) := if l=0 then gg t (r^2)^2 else gg t (r^2)*dd t (r^2)+ka t*gg t (r^2)^2+(zt t*(1-Numerics.erf (mu t*r))-gy t*gg t (r^2)^2)/r
lemma encl {t} {r a g d h e:ℝ} (y:0<gy t) (p:0<r) (q:a≤ r) (G:|gg t (r^2)-g|≤ h) (D:|dd t (r^2)-d|≤ e) : rad 0 t r≤(|g|+h)^2 ∧ ∀T,AA t a g h+r*(BB t g d h e-T)≤0→ rad 1 t r≤T := by
 simp only [rad,if_true,one_ne_zero,if_false]
 --> ⊢ gg t (r ^ 2) ^ 2 ≤ (|g| + h) ^ 2 ∧ ∀ (T : ℝ), … → gg t (r ^ 2) * dd t (r ^ 2) + ka t * gg t (r ^ 2) ^ 2 + (zt t * (1 - erf (mu t * r)) - gy t * gg t (r ^ 2) ^ 2) / r ≤ T
 generalize gg t (r^2)=u at *
 --> u : ℝ;  G : |u - g| ≤ h
 --> ⊢ u ^ 2 ≤ (|g| + h) ^ 2 ∧ ∀ (T : ℝ), … → u * dd t (r ^ 2) + ka t * u ^ 2 + (zt t * (1 - erf (mu t * r)) - gy t * u ^ 2) / r ≤ T
 generalize dd t (r^2)=v at *
 --> v : ℝ;  D : |v - d| ≤ e  ⊢ u ^ 2 ≤ (|g| + h) ^ 2 ∧ ∀ (T : ℝ), … → u * v + ka t * u ^ 2 + … ≤ T
 have h0:0≤ h:=(abs_nonneg _).trans G
 have b:=abs_le.1 ((abs_abs_sub_abs_le_abs_sub u g).trans G)
 --> b : -h ≤ |u| - |g| ∧ |u| - |g| ≤ h
 have U:u^2≤(|g|+h)^2:=by rw [←sq_abs u];gcongr;/-> ⊢ |u| ≤ |g| + h -/ linarith
 have L:max (|g|-h) 0^2≤ u^2:=by rw [←sq_abs u];gcongr;/-> ⊢ max (|g| - h) 0 ≤ |u| -/ exact max_le (by linarith) (abs_nonneg _)
 have M:|g*(v-d)+(u-g)*d+(u-g)*(v-d)|≤|g| *e+h*|d|+h*e:=(abs_add_three _ _ _).trans (by simp only [abs_mul];/-> ⊢ |g| * |v - d| + |u - g| * |d| + |u - g| * |v - d| ≤ |g| * e + h * |d| + h * e -/ gcongr)
 have k:0≤ ka t:=by unfold ka;/-> ⊢ 0 ≤ if t = 0 then gy t ^ 2 / 2 else gy t ^ 2 / 8 -/ positivity
 have z:0≤ zt t:=by unfold zt;/-> ⊢ 0 ≤ if t = 0 then 1 else ↑t + 5 -/ positivity
 have E:=erfm (mul_le_mul_of_nonneg_left q (show 0≤ mu t by unfold mu;/-> ⊢ 0 ≤ 1 / √(we + wn t) -/ positivity))
 --> E : erf (mu t * a) ≤ erf (mu t * r)
 refine ⟨U,fun T H=>?_⟩
 --> T : ℝ;  H : AA t a g h + r * (BB t g d h e - T) ≤ 0
 have:(zt t*(1-Numerics.erf (mu t*r))-gy t*u^2)/r≤T-BB t g d h e:=by
  rw [div_le_iff₀ p];unfold AA at H
  --> H : zt t * (1 - erf (mu t * a)) - gy t * max (|g| - h) 0 ^ 2 + r * (BB t g d h e - T) ≤ 0
  --> ⊢ zt t * (1 - erf (mu t * r)) - gy t * u ^ 2 ≤ (T - BB t g d h e) * r
  linarith [mul_le_mul_of_nonneg_left E z,mul_le_mul_of_nonneg_left L y.le]
 unfold BB at this
 --> this : … ≤ T - (g * d + |g| * e + h * |d| + h * e + ka t * (|g| + h) ^ 2)
 linarith [(abs_le.1 M).2,mul_le_mul_of_nonneg_left U k]
lemma rad1 (H:Lo.Facts) {t} {r:ℝ} (ht:t<4) (p:0<r) : ∃j≤4096,(∀k:ℕ,k≤4096→ k≤512*r→ k≤ j) ∧ rad 0 t r≤TT 0 t j ∧ rad 1 t r≤TT 1 t j := by
 obtain ⟨_,y,a⟩:=H.1.2 t ht
 --> left✝ : 0 < wn t;  y : 0 < gy t;  a : ∀ i < 4, 0 < ga t i
 by_cases q:8≤ r
 --> q : 8 ≤ r
 · have E:=encl (g:=0) (d:=0) (h:=tg t) (e:=td t) y p q (by rw [sub_zero];exact sb fun i h=>by have:=a i h;rw [abs_exp];gcongr;nlinarith) (by rw [sub_zero];/-> ⊢ |dd t (r ^ 2)| ≤ td t -/ exact sb fun i h=>eb (by have:=a i h;positivity) (by norm_num))
   --> E : rad 0 t r ≤ (|0| + tg t) ^ 2 ∧ ∀ (T : ℝ), AA t 8 0 (tg t) + r * (BB t 0 0 (tg t) (td t) - T) ≤ 0 → rad 1 t r ≤ T
   obtain ⟨b,c,d⟩:=H.2.2.2.1 t ht
   --> b : tg t ^ 2 ≤ TT 0 t 4096;  c : BB t 0 0 (tg t) (td t) ≤ TT 1 t 4096
   --> d : AA t 8 0 (tg t) + 8 * (BB t 0 0 (tg t) (td t) - TT 1 t 4096) ≤ 0
   exact ⟨4096,le_rfl,fun _ h _=>h,E.1.trans (by simpa using b),E.2 _ (by nlinarith)⟩
 --> q : ¬8 ≤ r
 have l:=Nat.floor_le (show 0≤ r*131072 by positivity)
 --> l : ↑⌊r * 131072⌋₊ ≤ r * 131072
 have u:=Nat.lt_floor_add_one (r*131072)
 --> u : r * 131072 < ↑⌊r * 131072⌋₊ + 1
 generalize ⌊r*131072⌋₊=j at *
 --> j : ℕ;  l : ↑j ≤ r * 131072;  u : r * 131072 < ↑j + 1
 have J:j<1048576:=by rify;/-> ⊢ ↑j < 1048576 -/ linarith
 refine ⟨j/256,by omega,fun k _ h=>by
  --> k : ℕ;  x✝ : k ≤ 4096;  h : ↑k ≤ 512 * r  ⊢ k ≤ j / 256
  have:k*256<j+1:=by rify;/-> ⊢ ↑k * 256 < ↑j + 1 -/ linarith
  omega,?_⟩
 --> ⊢ rad 0 t r ≤ TT 0 t (j / 256) ∧ rad 1 t r ≤ TT 1 t (j / 256)
 have C:=H.2.2.1 t ht j J
 --> C : cell t (j / 256) (↑j / 131072) ((↑j + 1) / 131072) ≤ 0
 have L:(j:ℝ)/131072≤ r:=by linarith
 have U:r≤((j:ℝ)+1)/131072:=by linarith
 have P:0≤(j:ℝ)/131072:=by positivity
 generalize (j:ℝ)/131072=b at *
 --> b : ℝ;  C : cell t (j / 256) b ((↑j + 1) / 131072) ≤ 0;  L : b ≤ r;  P : 0 ≤ b
 generalize ((j:ℝ)+1)/131072=c at *
 --> c : ℝ;  U : r ≤ c;  C : cell t (j / 256) b c ≤ 0
 have E:=encl (g:=gg t (b^2)) (d:=dd t (b^2)) (h:=eg t (c^2-b^2)) (e:=ed t (c^2-b^2)) y p L (by
  --> ⊢ |gg t (r ^ 2) - gg t (b ^ 2)| ≤ eg t (c ^ 2 - b ^ 2)
  simp only [gg,←sum_sub_distrib,←mul_sub]
  --> ⊢ |∑ x ∈ range 4, gc t x * (rexp (-(ga t x * r ^ 2)) - rexp (-(ga t x * b ^ 2)))| ≤ eg t (c ^ 2 - b ^ 2)
  refine sb fun i h=>?_
  --> i : ℕ;  h : i < 4  ⊢ |rexp (-(ga t i * r ^ 2)) - rexp (-(ga t i * b ^ 2))| ≤ ga t i * (c ^ 2 - b ^ 2)
  have:=a i h
  --> this : 0 < ga t i
  exact (lip1 (by positivity) (by gcongr)).trans (by rw [←mul_sub];gcongr)) (by
  --> ⊢ |dd t (r ^ 2) - dd t (b ^ 2)| ≤ ed t (c ^ 2 - b ^ 2)
  simp only [dd,←sum_sub_distrib,←mul_sub]
  --> ⊢ |∑ x ∈ range 4, gc t x * ga t x * ((3 - 2 * (ga t x * r ^ 2)) * rexp (-(ga t x * r ^ 2)) - (3 - 2 * (ga t x * b ^ 2)) * rexp (-(ga t x * b ^ 2)))| ≤ ed t (c ^ 2 - b ^ 2)
  refine sb fun i h=>?_
  --> i : ℕ;  h : i < 4
  --> ⊢ |(3 - 2 * (ga t i * r ^ 2)) * rexp (-(ga t i * r ^ 2)) - (3 - 2 * (ga t i * b ^ 2)) * rexp (-(ga t i * b ^ 2))| ≤ 5 * (ga t i * (c ^ 2 - b ^ 2))
  have:=a i h
  --> this : 0 < ga t i
  exact (lip2 (by positivity) (by gcongr)).trans (by rw [←mul_sub];/-> ⊢ 5 * (ga t i * (r ^ 2 - b ^ 2)) ≤ 5 * (ga t i * (c ^ 2 - b ^ 2)) -/ gcongr))
 --> E : rad 0 t r ≤ (|gg t (b ^ 2)| + eg t (c ^ 2 - b ^ 2)) ^ 2 ∧ ∀ (T : ℝ), AA t b (gg t (b ^ 2)) (eg t (c ^ 2 - b ^ 2)) + r * (BB t (gg t (b ^ 2)) (dd t (b ^ 2)) (eg t (c ^ 2 - b ^ 2)) (ed t (c ^ 2 - b ^ 2)) - T) ≤ 0 → rad 1 t r ≤ T
 simp only [cell,lin,max_le_iff] at C
 --> C : (|gg t (b ^ 2)| + eg t (c ^ 2 - b ^ 2)) ^ 2 - TT 0 t (j / 256) ≤ 0 ∧ AA t b (gg t (b ^ 2)) (eg t (c ^ 2 - b ^ 2)) + b * (BB t (gg t (b ^ 2)) (dd t (b ^ 2)) (eg t (c ^ 2 - b ^ 2)) (ed t (c ^ 2 - b ^ 2)) - TT 1 t (j / 256)) ≤ 0 ∧ AA t b (gg t (b ^ 2)) (eg t (c ^ 2 - b ^ 2)) + c * (BB t (gg t (b ^ 2)) (dd t (b ^ 2)) (eg t (c ^ 2 - b ^ 2)) (ed t (c ^ 2 - b ^ 2)) - TT 1 t (j / 256)) ≤ 0
 refine ⟨by linarith [E.1,C.1],E.2 _ ?_⟩
 --> ⊢ AA t b (gg t (b ^ 2)) (eg t (c ^ 2 - b ^ 2)) + r * (BB t (gg t (b ^ 2)) (dd t (b ^ 2)) (eg t (c ^ 2 - b ^ 2)) (ed t (c ^ 2 - b ^ 2)) - TT 1 t (j / 256)) ≤ 0
 have K (A B:ℝ) (h:A+b*B≤0∧A+c*B≤0):A+r*B≤0:=by rcases le_total 0 B with k|k <;> nlinarith only [h.1,h.2,k,L,U]
 exact K _ _ C.2
lemma sr (n) {r R:ℝ} (h:r≤R) : ∀k:ℕ,k≤R→ srch n k r≤R := by
 induction n with
 --> ⊢ ∀ (k : ℕ), ↑k ≤ R → ↑(srch 0 k r) ≤ R
 | zero => intro k p;rw [srch];/-> k : ℕ;  p : ↑k ≤ R  ⊢ ↑(if 0 = 0 then k else if ↑(k + 2 ^ (0 - 1)) < r then srch (0 - 1) (k + 2 ^ (0 - 1)) r else srch (0 - 1) k r) ≤ R -/ simpa
 | succ n I =>
  --> I : ∀ (k : ℕ), ↑k ≤ R → ↑(srch n k r) ≤ R  ⊢ ∀ (k : ℕ), ↑k ≤ R → ↑(srch (n + 1) k r) ≤ R
  intro k p;rw [srch];simp only [Nat.succ_ne_zero,↓reduceIte,↓reduceDIte,Nat.add_sub_cancel]
  --> k : ℕ;  p : ↑k ≤ R  ⊢ ↑(if ↑(k + 2 ^ n) < r then srch n (k + 2 ^ n) r else srch n k r) ≤ R
  split_ifs with q
  --> q : ↑(k + 2 ^ n) < r  ⊢ ↑(srch n (k + 2 ^ n) r) ≤ R
  exacts [I _ (q.le.trans h),I _ p]
lemma rad2 (H:Lo.Facts) {l t} {r s:ℝ} (hl:l<2) (ht:t<4) (p:0<r) (q:s≤ r^2) : rad l t r≤TT l t (min 4096 (idx s)) := by
 obtain ⟨j,a,b,c,d⟩:=rad1 H ht p
 --> j : ℕ;  a : j ≤ 4096;  b : ∀ k ≤ 4096, ↑k ≤ 512 * r → k ≤ j;  c : rad 0 t r ≤ TT 0 t j
 --> d : rad 1 t r ≤ TT 1 t j
 have I:idx s≤512*r:=by
  unfold idx;split_ifs
  --> h✝ : 64.000000123 < s  ⊢ ↑4096 ≤ 512 * r
  · push_cast;/-> ⊢ 4096 ≤ 512 * r -/ nlinarith
  --> h✝¹ : ¬64.000000123 < s;  h✝ : s < 123e-11  ⊢ ↑0 ≤ 512 * r
  · push_cast;/-> ⊢ 0 ≤ 512 * r -/ linarith
  --> h✝¹ : ¬64.000000123 < s;  h✝ : ¬s < 123e-11  ⊢ ↑(srch 12 0 (511.99999 * √s)) ≤ 512 * r
  · exact sr _ (by linarith [sqrt_le_iff.2 ⟨p.le,q⟩]) _ (by push_cast;linarith)
 have K:=b (min 4096 (idx s)) (min_le_left _ _) ((Nat.cast_le.2 (min_le_right _ _)).trans I)
 --> K : min 4096 (idx s) ≤ j
 refine le_trans (b:=TT l t j) (by interval_cases l <;> assumption) ?_
 --> ⊢ TT l t j ≤ TT l t (min 4096 (idx s))
 clear b c d
 induction j,K using Nat.le_induction with
 --> a : min 4096 (idx s) ≤ 4096  ⊢ TT l t (min 4096 (idx s)) ≤ TT l t (min 4096 (idx s))
 | base => rfl
 --> n : ℕ;  hmn✝ : min 4096 (idx s) ≤ n;  i : n ≤ 4096 → TT l t n ≤ TT l t (min 4096 (idx s))
 --> a : n + 1 ≤ 4096  ⊢ TT l t (n + 1) ≤ TT l t (min 4096 (idx s))
 | succ n _ i => exact (H.2.2.2.2.1 l hl t ht n a).trans (i (by omega))
lemma bx (P:Prop) (l m) (x y z:ℝ) (h:∀a b c d e f,a≤ x→ x≤ b→ c≤ y→ y≤ d→ e≤ z→ z≤ f→ Numerics.val l a b c d e f< m→ P) (n) : ∀a b c d e f,Numerics.box n l m a b c d e f=0→ a≤ x→ x≤ b→ c≤ y→ y≤ d→ e≤ z→ z≤ f→ P := by
 induction n with
 --> ⊢ ∀ (a b c d e f : ℝ), Numerics.box 0 l m a b c d e f = 0 → a ≤ x → x ≤ b → c ≤ y → y ≤ d → e ≤ z → z ≤ f → P
 | zero => intro a b c d e f k;rw [Numerics.box] at k;simp at k
 | succ n I =>
  --> I : ∀ (a b c d e f : ℝ), Numerics.box n l m a b c d e f = 0 → a ≤ x → x ≤ b → c ≤ y → y ≤ d → e ≤ z → z ≤ f → P
  --> ⊢ ∀ (a b c d e f : ℝ), Numerics.box (n + 1) l m a b c d e f = 0 → …
  intro a b c d e f k A B C D E F
  --> a b c d e f : ℝ;  k : Numerics.box (n + 1) l m a b c d e f = 0;  A : a ≤ x;  B : x ≤ b;  C : c ≤ y
  --> D : y ≤ d;  E : e ≤ z;  F : z ≤ f
  rw [Numerics.box] at k;simp only [Nat.succ_ne_zero,↓reduceIte,↓reduceDIte,Nat.add_sub_cancel] at k
  --> k : (if Numerics.val l a b c d e f < m then 0 else if (n + 1) % 3 = 0 then Numerics.box n l m a ((a + b) / 2) c d e f + Numerics.box n l m ((a + b) / 2) b c d e f else if (n + 1) % 3 = 1 then Numerics.box n l m a b c ((c + d) / 2) e f + Numerics.box n l m a b ((c + d) / 2) d e f else Numerics.box n l m a b c d e ((e + f) / 2) + Numerics.box n l m a b c d ((e + f) / 2) f) = 0
  split_ifs at k with v
  --> v : Numerics.val l a b c d e f < m;  k : 0 = 0
  · exact h _ _ _ _ _ _ A B C D E F v
  --> v : ¬Numerics.val l a b c d e f < m;  h✝ : (n + 1) % 3 = 0
  --> k : Numerics.box n l m a ((a + b) / 2) c d e f + Numerics.box n l m ((a + b) / 2) b c d e f = 0
  all_goals
   have p:=I _ _ _ _ _ _ (Nat.add_eq_zero_iff.1 k).1
   have q:=I _ _ _ _ _ _ (Nat.add_eq_zero_iff.1 k).2
   simp only [A,B,C,D,E,F,true_implies] at p q
   exact (le_total _ _).elim p q
lemma glob (H:Lo.Facts) {l m} (hl:l<2) (h:Numerics.box 60 l m (-40) 40 (-40) 40 (-40) 40=0) (x:Space) (p:∀i,0<‖x-pos XX i‖) : ∑ i∈range 97,rad l (ty i) ‖x-pos XX i‖≤ m := by
 let c (x:ℝ):=max (-40) (min 40 x)
 have L (x): -40≤ c x:=le_max_left _ _
 have U (x):c x≤40:=max_le (by norm_num) (min_le_left _ _)
 have D {X} {a b x:ℝ} (h:|X|≤40) (A:a≤ c x) (B:c x≤ b):ds X a b≤(x-X)^2:=by
  rw [ds,←sq_abs (x-X)];refine pow_le_pow_left₀ (le_max_left _ _) ?_ 2
  --> ⊢ max 0 (max (a - X) (X - b)) ≤ |x - X|
  simp only [c] at A B;clear * - h A B;/-> A : a ≤ max (-40) (min 40 x);  B : max (-40) (min 40 x) ≤ b -/ grind
 refine bx _ l m (c (x 0)) (c (x 1)) (c (x 2)) ?_ 60 _ _ _ _ _ _ h (L _) (U _) (L _) (U _) (L _) (U _)
 --> ⊢ ∀ (a b c_1 d e f : ℝ), a ≤ c (x.ofLp 0) → c (x.ofLp 0) ≤ b → c_1 ≤ c (x.ofLp 1) → c (x.ofLp 1) ≤ d → e ≤ c (x.ofLp 2) → c (x.ofLp 2) ≤ f → Numerics.val l a b c_1 d e f < m → …
 intro _ _ _ _ _ _ a b c d e f v
 --> L : ∀ (x : ℝ), -40 ≤ c✝¹ x;  U : ∀ (x : ℝ), c✝¹ x ≤ 40
 --> D : ∀ {X a b x : ℝ}, |X| ≤ 40 → a ≤ c✝¹ x → c✝¹ x ≤ b → ds X a b ≤ (x - X) ^ 2
 --> a : a✝ ≤ c✝¹ (x.ofLp 0);  b : c✝¹ (x.ofLp 0) ≤ b✝;  c : c✝ ≤ c✝¹ (x.ofLp 1);  d : c✝¹ (x.ofLp 1) ≤ d✝
 --> e : e✝ ≤ c✝¹ (x.ofLp 2);  f : c✝¹ (x.ofLp 2) ≤ f✝;  v : Numerics.val l a✝ b✝ c✝ d✝ e✝ f✝ < m
 refine le_trans (sum_le_sum fun i k=>?_) v.le
 --> i : ℕ;  k : i ∈ range 97
 --> ⊢ rad l (ty i) ‖x - pos XX i‖ ≤ TT l (ty i) (min 4096 (idx (ds (XX i 0) a✝ b✝ + ds (XX i 1) c✝ d✝ + ds (XX i 2) e✝ f✝)))
 rw [mem_range] at k
 --> k : i < 97
 have X:=H.2.2.2.2.2.1 i k
 --> X : ∀ k < 3, |XX i k| ≤ 40
 refine rad2 H hl (H.2.1 i k).1 (p i) ?_
 --> ⊢ ds (XX i 0) a✝ b✝ + ds (XX i 1) c✝ d✝ + ds (XX i 2) e✝ f✝ ≤ ‖x - pos XX i‖ ^ 2
 rw [nsq]
 --> ⊢ … ≤ (x - pos XX i).ofLp 0 ^ 2 + (x - pos XX i).ofLp 1 ^ 2 + (x - pos XX i).ofLp 2 ^ 2
 exact add_le_add (add_le_add (D (X 0 (by omega)) a b) (D (X 1 (by omega)) c d)) (D (X 2 (by omega)) e f)
lemma aep : ∀ᵐ x:Space,∀i,0<‖x-pos XX i‖ := ae_all_iff.2 fun i=>by simp [ae_iff,sub_eq_zero]
noncomputable def orb (t) (A x:Space) := hydrogenState (gy t) (0,0,0) (x-A)*gg t (‖x-A‖^2)
lemma gE (t) (A x:Space) : gg t (‖x-A‖^2)=∑ i∈range 4,gc t i*gto (ga t i) A 0 x := by simp [gg,gto]
lemma gT (H:Lo.Facts) {t} (ht:t<4) (A:Space) : Trial fun x=>gg t (‖x-A‖^2) := by
 have a:=(H.1.2 t ht).2.2
 --> a : ∀ i < 4, 0 < ga t i
 simp only [gE,sum_range_succ,sum_range_zero,zero_add]
 --> ⊢ Trial fun x => gc t 0 * gto (ga t 0) A 0 x + gc t 1 * gto (ga t 1) A 0 x + gc t 2 * gto (ga t 2) A 0 x + gc t 3 * gto (ga t 3) A 0 x
 fun_prop (disch:=exact a _ (by omega))
lemma atom (H:Lo.Facts) {t} (ht:t<4) (A:Space) {u:Space→ℝ} (h:Test u) : ∃F:Space→ℝ,Integrable F ∧ 0≤(∫ x,F x)+wt t*(∫ x,orb t A x*u x)^2 ∧ ∀x,0<‖x-A‖→ F x=rad 0 t ‖x-A‖*(gradSq u x/2)+(rad 1 t ‖x-A‖+(zt t*softCoulomb (mu t) ‖x-A‖-zt t/‖x-A‖))*u x^2 := by
 have s:ContDiff ℝ (⊤:ℕ∞) fun x=>gg t (‖x-A‖^2):=by simp only [gE];/-> ⊢ ContDiff ℝ ↑⊤ fun x => ∑ i ∈ range 4, gc t i * gto (ga t i) A 0 x -/ fun_prop
 have l:lap (fun x=>gg t (‖x-A‖^2))=fun x=> -2*dd t (‖x-A‖^2):=by ext x;/-> x : Space  ⊢ lap (fun x => gg t (‖x - A‖ ^ 2)) x = -2 * dd t (‖x - A‖ ^ 2) -/ simp only [gE,lapg,dd]
 obtain ⟨I,E⟩:=loc (V:=fun x=> -gy t/‖x-A‖) s (gT H ht A) (by rw [l];unfold dd;fun_prop) h (by fun_prop)
 --> I : Integrable (fun x => gg t (‖x - A‖ ^ 2) ^ 2 * gradSq u x / 2 + (-gy t / ‖x - A‖ * gg t (‖x - A‖ ^ 2) ^ 2 - gg t (‖x - A‖ ^ 2) * lap (fun x => gg t (‖x - A‖ ^ 2)) x / 2) * u x ^ 2) volume
 --> E : ∫ (x : Space), gg t (‖x - A‖ ^ 2) ^ 2 * gradSq u x / 2 + (-gy t / ‖x - A‖ * gg t (‖x - A‖ ^ 2) ^ 2 - gg t (‖x - A‖ ^ 2) * lap (fun x => gg t (‖x - A‖ ^ 2)) x / 2) * u x ^ 2 = form₁ (fun x => -gy t / ‖x - A‖) (fun x => gg t (‖x - A‖ ^ 2) * u x) fun x => gg t (‖x - A‖ ^ 2) * u x
 have T:Test fun x=>gg t (‖x-A‖^2)*u x:=⟨s.mul h.1,h.2.mul_left⟩
 have J:=(show ∀f:Space→ℝ,Test f→ Integrable fun x=>ka t*f x^2 from fun f h=>by fun_prop) _ T
 --> J : Integrable (fun x => ka t * (gg t (‖x - A‖ ^ 2) * u x) ^ 2) volume
 refine ⟨_,I.add J,?_,fun x p=>?_⟩
 --> ⊢ 0 ≤ (∫ (x : Space), ((fun x => gg t (‖x - A‖ ^ 2) ^ 2 * gradSq u x / 2 + (-gy t / ‖x - A‖ * gg t (‖x - A‖ ^ 2) ^ 2 - gg t (‖x - A‖ ^ 2) * lap (fun x => gg t (‖x - A‖ ^ 2)) x / 2) * u x ^ 2) + fun x => ka t * (gg t (‖x - A‖ ^ 2) * u x) ^ 2) x) + …
 · rw [integral_add' I J,E,integral_const_mul]
   --> ⊢ 0 ≤ ((form₁ (fun x => -gy t / ‖x - A‖) (fun x => gg t (‖x - A‖ ^ 2) * u x) fun x => gg t (‖x - A‖ ^ 2) * u x) + ka t * ∫ (a : Space), (gg t (‖a - A‖ ^ 2) * u a) ^ 2) + …
   have a:=hydrogen_shells (H.1.2 t ht).2.1 A 0 T
   --> a : (bohrLevel (gy t) 0 * ∫ (x : Space), (gg t (‖x - A‖ ^ 2) * u x) ^ 2) - ∑ q ∈ hydrogenShells 0, (bohrLevel (gy t) 0 - bohrLevel (gy t) (q.2.2 + q.1)) * (∫ (x : Space), hydrogenState (gy t) q (x - A) * (gg t (‖x - A‖ ^ 2) * u x)) ^ 2 ≤ form₁ (fun x => -gy t / ‖x - A‖) (fun x => gg t (‖x - A‖ ^ 2) * u x) fun x => gg t (‖x - A‖ ^ 2) * u x
   have b:=hydrogen_shells (H.1.2 t ht).2.1 A 1 T
   --> b : (bohrLevel (gy t) 1 * ∫ (x : Space), (gg t (‖x - A‖ ^ 2) * u x) ^ 2) - ∑ q ∈ hydrogenShells 1, (bohrLevel (gy t) 1 - bohrLevel (gy t) (q.2.2 + q.1)) * (∫ (x : Space), hydrogenState (gy t) q (x - A) * (gg t (‖x - A‖ ^ 2) * u x)) ^ 2 ≤ form₁ (fun x => -gy t / ‖x - A‖) (fun x => gg t (‖x - A‖ ^ 2) * u x) fun x => gg t (‖x - A‖ ^ 2) * u x
   rw [sum_hydrogenShells] at a b
   --> a : … - ∑ l ∈ range 0, ∑ k ∈ range (2 * l + 1), ∑ j ∈ range (0 - l), (bohrLevel (gy t) 0 - bohrLevel (gy t) ((l, ↑k - ↑l, j).2.2 + (l, ↑k - ↑l, j).1)) * (∫ (x : Space), hydrogenState (gy t) (l, ↑k - ↑l, j) (x - A) * (gg t (‖x - A‖ ^ 2) * u x)) ^ 2 ≤ …
   --> b : … - ∑ l ∈ range 1, ∑ k ∈ range (2 * l + 1), ∑ j ∈ range (1 - l), (bohrLevel (gy t) 1 - bohrLevel (gy t) ((l, ↑k - ↑l, j).2.2 + (l, ↑k - ↑l, j).1)) * (∫ (x : Space), hydrogenState (gy t) (l, ↑k - ↑l, j) (x - A) * (gg t (‖x - A‖ ^ 2) * u x)) ^ 2 ≤ …
   norm_num [bohrLevel] at a b
   --> a : -gy t ^ 2 / 2 * … ≤ …
   --> b : -(gy t / 2) ^ 2 / 2 * … ≤ (form₁ (fun x => -gy t / ‖x - A‖) (fun x => gg t (‖x - A‖ ^ 2) * u x) fun x => gg t (‖x - A‖ ^ 2) * u x) + (-(gy t / 2) ^ 2 / 2 - -gy t ^ 2 / 2) * (∫ (x : Space), hydrogenState (gy t) (0, 0, 0) (x - A) * (gg t (‖x - A‖ ^ 2) * u x)) ^ 2
   simp only [orb,mul_assoc,ka,wt];/-> ⊢ 0 ≤ (… + (if t = 0 then gy t ^ 2 / 2 else gy t ^ 2 / 8) * …) + (if t = 0 then 0 else 3 * gy t ^ 2 / 8) * (∫ (x : Space), hydrogenState (gy t) (0, 0, 0) (x - A) * (gg t (‖x - A‖ ^ 2) * u x)) ^ 2 -/ split_ifs <;> linarith only [a,b]
 --> x : Space;  p : 0 < ‖x - A‖
 --> ⊢ ((fun x => gg t (‖x - A‖ ^ 2) ^ 2 * gradSq u x / 2 + (-gy t / ‖x - A‖ * gg t (‖x - A‖ ^ 2) ^ 2 - gg t (‖x - A‖ ^ 2) * lap (fun x => gg t (‖x - A‖ ^ 2)) x / 2) * u x ^ 2) + fun x => ka t * (gg t (‖x - A‖ ^ 2) * u x) ^ 2) x = …
 · simp only [Pi.add_apply,l,rad,if_true,one_ne_zero,if_false,softCoulomb_eq_erf _ p.ne'];/-> ⊢ … + (… - gg t (‖x - A‖ ^ 2) * (-2 * dd t (‖x - A‖ ^ 2)) / 2) * u x ^ 2 + … = gg t (‖x - A‖ ^ 2) ^ 2 * (gradSq u x / 2) + (gg t (‖x - A‖ ^ 2) * dd t (‖x - A‖ ^ 2) + ka t * gg t (‖x - A‖ ^ 2) ^ 2 + (zt t * (1 - erf (mu t * ‖x - A‖)) - gy t * gg t (‖x - A‖ ^ 2) ^ 2) / ‖x - A‖ + (zt t * (erf (mu t * ‖x - A‖) / ‖x - A‖) - zt t / ‖x - A‖)) * u x ^ 2 -/ ring
lemma orbN (H:Lo.Facts) {i} (h:i<97) : Rapid (orb (ty i) (pos XX i)) ∧ ∫ x,orb (ty i) (pos XX i) x^2≤1 := by
 have t:=(H.2.1 i h).1
 --> t : ty i < 4
 have y:=(H.1.2 _ t).2.1
 --> y : 0 < gy (ty i)
 have m:(0,0,0)∈hydrogenShells 1:=by simp [hydrogenShells]
 have T:=trial_hydrogenState y m
 --> T : Trial (hydrogenState (gy (ty i)) (0, 0, 0))
 have N:=hydrogenState_orthonormal y m m
 --> N : ∫ (x : Space), hydrogenState (gy (ty i)) (0, 0, 0) x * hydrogenState (gy (ty i)) (0, 0, 0) x = if (0, 0, 0) = (0, 0, 0) then 1 else 0
 unfold orb
 --> ⊢ (Rapid fun x => hydrogenState (gy (ty i)) (0, 0, 0) (x - pos XX i) * gg (ty i) (‖x - pos XX i‖ ^ 2)) ∧ ∫ (x : Space), (hydrogenState (gy (ty i)) (0, 0, 0) (x - pos XX i) * gg (ty i) (‖x - pos XX i‖ ^ 2)) ^ 2 ≤ 1
 generalize hydrogenState (gy (ty i)) (0,0,0)=f at *
 --> f : Space → ℝ;  T : Trial f;  N : ∫ (x : Space), f x * f x = if (0, 0, 0) = (0, 0, 0) then 1 else 0
 --> ⊢ (Rapid fun x => f (x - pos XX i) * gg (ty i) (‖x - pos XX i‖ ^ 2)) ∧ ∫ (x : Space), (f (x - pos XX i) * gg (ty i) (‖x - pos XX i‖ ^ 2)) ^ 2 ≤ 1
 have S:Trial fun x=>f (x-pos XX i):=by fun_prop
 have R (f g:Space→ℝ) (a:Trial f) (b:Trial g):Rapid (fun x=>f x*g x)∧Integrable (fun x=>f x*g x):=⟨by fun_prop,by fun_prop⟩
 refine ⟨(R _ _ S (gT H t _)).1,?_⟩
 --> ⊢ ∫ (x : Space), (f (x - pos XX i) * gg (ty i) (‖x - pos XX i‖ ^ 2)) ^ 2 ≤ 1
 rw [if_pos rfl,←integral_sub_right_eq_self _ (pos XX i)] at N
 --> N : ∫ (x : Space), f (x - pos XX i) * f (x - pos XX i) ∂volume = 1
 refine (integral_mono_of_nonneg (.of_forall fun _=>sq_nonneg _) (R _ _ S S).2 ?_).trans N.le
 --> ⊢ (fun x => …) ≤ᵐ[volume] fun x => f (x - pos XX i) * f (x - pos XX i)
 filter_upwards [aep] with x p
 --> x : Space;  p : ∀ (i : ℕ), 0 < ‖x - pos XX i‖
 --> ⊢ (f (x - pos XX i) * gg (ty i) (‖x - pos XX i‖ ^ 2)) ^ 2 ≤ f (x - pos XX i) * f (x - pos XX i)
 have G:=glob H (by omega) H.2.2.2.2.2.2.1 x p
 --> G : ∑ i ∈ range 97, rad 0 (ty i) ‖x - pos XX i‖ ≤ 1
 simp only [rad,if_true] at G
 --> G : ∑ i ∈ range 97, gg (ty i) (‖x - pos XX i‖ ^ 2) ^ 2 ≤ 1
 have:=(single_le_sum (f:=fun i=>gg (ty i) (‖x-pos XX i‖^2)^2) (fun _ _=>sq_nonneg _) (mem_range.2 h)).trans G
 --> this : gg (ty i) (‖x - pos XX i‖ ^ 2) ^ 2 ≤ 1
 nlinarith only [this,sq_nonneg (f (x-pos XX i))]
noncomputable def vv (x:Space) := ∑ i∈range 97,(ZZ i*softCoulomb (mu (ty i)) ‖x-pos XX i‖-ZZ i/‖x-pos XX i‖)
lemma vW : Weight vv := by unfold vv;/-> ⊢ Weight fun x => ∑ i ∈ range 97, (ZZ i * softCoulomb (mu (ty i)) ‖x - pos XX i‖ - ZZ i / ‖x - pos XX i‖) -/ fun_prop
lemma oneB (H:Lo.Facts) (u:Space→ℝ) (h:Test u) : -eps*∫ x,u x^2≤ form₁ vv u u+∑ i∈range 97,wt (ty i)*(∫ x,orb (ty i) (pos XX i) x*u x)^2 := by
 choose! F I P E using fun i (k:i∈range 97)=>atom H (H.2.1 i (mem_range.1 k)).1 (pos XX i) h
 --> F : ℕ → Space → ℝ;  I : ∀ i ∈ range 97, Integrable (F i) volume
 --> P : ∀ i ∈ range 97, 0 ≤ (∫ (x : Space), F i x) + wt (ty i) * (∫ (x : Space), orb (ty i) (pos XX i) x * u x) ^ 2
 --> E : ∀ i ∈ range 97, ∀ (x : Space), 0 < ‖x - pos XX i‖ → F i x = rad 0 (ty i) ‖x - pos XX i‖ * (gradSq u x / 2) + (rad 1 (ty i) ‖x - pos XX i‖ + (zt (ty i) * softCoulomb (mu (ty i)) ‖x - pos XX i‖ - zt (ty i) / ‖x - pos XX i‖)) * u x ^ 2
 have S:=sum_nonneg P
 --> S : 0 ≤ ∑ i ∈ range 97, ((∫ (x : Space), F i x) + wt (ty i) * (∫ (x : Space), orb (ty i) (pos XX i) x * u x) ^ 2)
 rw [sum_add_distrib,←integral_finset_sum _ I] at S
 --> S : 0 ≤ ∫ (a : Space), ∑ i ∈ range 97, F i a ∂volume + ∑ x ∈ range 97, wt (ty x) * (∫ (x_1 : Space), orb (ty x) (pos XX x) x_1 * u x_1) ^ 2
 have w:=vW
 --> w : Weight vv
 have K:∫ x,∑ i∈range 97,F i x≤∫ x,(gradSq u x/2+vv x*u x^2+eps*u x^2):=by
  refine integral_mono_ae (integrable_finset_sum _ I) (by fun_prop) ?_
  --> ⊢ (fun x => ∑ i ∈ range 97, F i x) ≤ᵐ[volume] fun x => gradSq u x / 2 + vv x * u x ^ 2 + eps * u x ^ 2
  filter_upwards [aep] with x p
  --> x : Space;  p : ∀ (i : ℕ), 0 < ‖x - pos XX i‖
  --> ⊢ ∑ i ∈ range 97, F i x ≤ gradSq u x / 2 + vv x * u x ^ 2 + eps * u x ^ 2
  rw [sum_congr rfl fun i k=>E i k x (p i),sum_add_distrib,←sum_mul,←sum_mul,sum_add_distrib]
  --> ⊢ (∑ i ∈ range 97, rad 0 (ty i) ‖x - pos XX i‖) * (gradSq u x / 2) + (∑ x_1 ∈ range 97, rad 1 (ty x_1) ‖x - pos XX x_1‖ + ∑ x_1 ∈ range 97, (zt (ty x_1) * softCoulomb (mu (ty x_1)) ‖x - pos XX x_1‖ - zt (ty x_1) / ‖x - pos XX x_1‖)) * u x ^ 2 ≤ …
  have a:=glob H (by omega) H.2.2.2.2.2.2.1 x p
  --> a : ∑ i ∈ range 97, rad 0 (ty i) ‖x - pos XX i‖ ≤ 1
  have b:=glob H (by omega) H.2.2.2.2.2.2.2.1 x p
  --> b : ∑ i ∈ range 97, rad 1 (ty i) ‖x - pos XX i‖ ≤ eps
  have c:∑ i∈range 97,(zt (ty i)*softCoulomb (mu (ty i)) ‖x-pos XX i‖-zt (ty i)/‖x-pos XX i‖)=vv x:=sum_congr rfl fun i k=>by rw [(H.2.1 i (mem_range.1 k)).2]
  have d:0≤ gradSq u x:=by unfold gradSq;/-> ⊢ 0 ≤ ∑ k, pd (unit k) u x ^ 2 -/ positivity
  rw [c];/-> ⊢ … + (… + vv x) * u x ^ 2 ≤ … -/ nlinarith only [a,b,d,sq_nonneg (u x)]
 rw [integral_add (by fun_prop) (by fun_prop),integral_add (by fun_prop) (by fun_prop),integral_div,integral_const_mul] at K
 --> K : … ≤ ((∫ (a : Space), gradSq u a) / 2 + ∫ (a : Space), vv a * u a ^ 2) + eps * ∫ (a : Space), u a ^ 2
 rw [form₁_self w (by fun_prop)];/-> ⊢ -eps * ∫ (x : Space), u x ^ 2 ≤ ((∫ (x : Space), gradSq u x) / 2 + ∫ (x : Space), vv x * u x ^ 2) + … -/ linarith only [S,K]
lemma potB (H:Lo.Facts) : ∀ᵐ x:Config 312,(∑ i,vv (x i))+(rep-ons/2-312*(1/√(2*π*we)))≤(molecule 312 156 nuclei).potential x := by
 have A (i j:Fin 312):∀ᵐ x:Config 312,j< i→0<‖x i-x j‖:=by
  refine Filter.eventually_imp_distrib_left.2 fun h=>?_
  --> h : j < i  ⊢ ∀ᵐ (x : Config 312), 0 < ‖x i - x j‖
  have:=Measure.addHaar_submodule (volume:Measure (Config 312)) (LinearMap.ker ((LinearMap.proj i:Config 312→ₗ[ℝ]Space)-LinearMap.proj j)) (fun k=>by
   --> k : (LinearMap.proj i - LinearMap.proj j).ker = ⊤  ⊢ False
   have:=Submodule.eq_top_iff'.1 k (Pi.single i (unit 0))
   --> this : Pi.single i (unit 0) ∈ (LinearMap.proj i - LinearMap.proj j).ker
   simp [h.ne,QM.unit] at this)
  --> this : volume ↑(LinearMap.proj i - LinearMap.proj j).ker = 0
  rw [ae_iff];refine measure_mono_null (fun x k=>?_) this
  --> x : Config 312;  k : x ∈ {a | ¬0 < ‖a i - a j‖}  ⊢ x ∈ ↑(LinearMap.proj i - LinearMap.proj j).ker
  simpa using k
 filter_upwards [ae_all_iff.2 fun i=>ae_all_iff.2 (A i)] with x p
 --> x : Config 312;  p : ∀ (i i_1 : Fin 312), i_1 < i → 0 < ‖x i - x i_1‖
 have O:=(onsager_clouds x (w:=fun _=>we) (fun _=>H.1.1) (range 97) ZZ (pos XX) (v:=fun i=>wn (ty i)) (fun i k=>(H.1.2 _ (H.2.1 i (mem_range.1 k)).1).1)).trans (sum_le_sum fun i _=>sum_le_sum fun j k=>softCoulomb_le _ (p i j (mem_Iio.1 k)))
 --> O : ∑ i, (∑ a ∈ range 97, ZZ a * softCoulomb (1 / √(we + wn (ty a))) ‖x i - pos XX a‖ - 1 / √(2 * π * we)) - (∑ a ∈ range 97, ∑ b ∈ range 97, ZZ a * softCoulomb (1 / √(wn (ty a) + wn (ty b))) ‖pos XX a - pos XX b‖ * ZZ b) / 2 ≤ ∑ i, ∑ i_1 < i, 1 / ‖x i - x i_1‖
 have E:∑ a∈range 97,∑ b∈range 97,ZZ a*softCoulomb (1/√(wn (ty a)+wn (ty b))) ‖pos XX a-pos XX b‖*ZZ b=ons:=by
  simp only [ons,sc,softCoulomb_eq_boys,nsq,s3,PiLp.sub_apply,pos_ap,Fin.val_zero,Fin.val_one,Fin.val_two]
 rw [E] at O
 --> O : … - ons / 2 ≤ ∑ i, ∑ i_1 < i, 1 / ‖x i - x i_1‖
 simp only [molecule,coulomb,nsum,nrep,vv,mu,sum_sub_distrib,sum_const,card_univ,Fintype.card_fin,nsmul_eq_mul,Nat.cast_ofNat] at O ⊢
 --> O : ∑ x_1, ∑ a ∈ range 97, ZZ a * softCoulomb (1 / √(we + wn (ty a))) ‖x x_1 - pos XX a‖ - 312 * (1 / √(2 * π * we)) - ons / 2 ≤ ∑ i, ∑ i_1 < i, 1 / ‖x i - x i_1‖
 --> ⊢ ∑ x_1, ∑ x_2 ∈ range 97, ZZ x_2 * softCoulomb (1 / √(we + wn (ty x_2))) ‖x x_1 - pos XX x_2‖ - ∑ x_1, ∑ x_2 ∈ range 97, ZZ x_2 / ‖x x_1 - pos XX x_2‖ + … ≤ ∑ x_1, ∑ j < x_1, 1 / ‖x x_1 - x j‖ - ∑ x_1, ∑ a ∈ range 97, ZZ a / ‖x x_1 - pos XX a‖ + rep
 linarith only [O]
lemma many {N up} {c:ℝ} {u:Config N→ℝ} (h:Test u) (p:∀ᵐ x:Config N,(∑ i,vv (x i))+c≤(molecule N up nuclei).potential x) : (∑ i,((∫ x,gradSqOf i u x)/2+∫ x,vv (x i)*u x^2))+c*∫ x,u x^2≤(molecule N up nuclei).energy u := by
 have w:=(regular_molecule N up nuclei).weight
 --> w : Weight (molecule N up nuclei).potential
 have I (i):Integrable fun x=>vv (x i)*u x^2:=by unfold vv;/-> ⊢ Integrable (fun x => (∑ i_1 ∈ range 97, (ZZ i_1 * softCoulomb (mu (ty i_1)) ‖x i - pos XX i_1‖ - ZZ i_1 / ‖x i - pos XX i_1‖)) * u x ^ 2) volume -/ fun_prop
 have J (i):Integrable fun x=>gradSqOf i u x/2:=by fun_prop
 have K (i) (_:i∈univ):Integrable fun x=>gradSqOf i u x/2+vv (x i)*u x^2:=(J i).add (I i)
 simp only [←integral_div,←integral_add (J _) (I _)]
 --> ⊢ (∑ x, ∫ (a : Config N), gradSqOf x u a / 2 + vv (a x) * u a ^ 2) + c * ∫ (x : Config N), u x ^ 2 ≤ (molecule N up nuclei).energy u
 rw [←integral_finset_sum _ K,←integral_const_mul,←integral_add (integrable_finset_sum _ K) (by fun_prop)]
 --> ⊢ ∫ (a : Config N), ∑ i, (gradSqOf i u a / 2 + vv (a i) * u a ^ 2) + c * u a ^ 2 ≤ (molecule N up nuclei).energy u
 refine integral_mono_ae ((integrable_finset_sum _ K).add (by fun_prop)) (by simp only [kinetic_eq];fun_prop) ?_
 --> ⊢ (fun a => …) ≤ᵐ[volume] fun x => kinetic (molecule N up nuclei).mass u x + (molecule N up nuclei).potential x * u x ^ 2
 filter_upwards [p] with x p
 --> x : Config N;  p : ∑ i, vv (x i) + c ≤ (molecule N up nuclei).potential x
 --> ⊢ ∑ i, (gradSqOf i u x / 2 + vv (x i) * u x ^ 2) + c * u x ^ 2 ≤ …
 simp only [kinetic_eq,sum_add_distrib,←sum_mul,molecule,mul_one] at p ⊢
 --> p : ∑ i, vv (x i) + c ≤ coulomb nuclei x + nuclearRepulsion nuclei
 --> ⊢ ∑ x_1, gradSqOf x_1 u x / 2 + (∑ i, vv (x i)) * u x ^ 2 + c * u x ^ 2 ≤ ∑ x_1, gradSqOf x_1 u x / 2 + (coulomb nuclei x + nuclearRepulsion nuclei) * u x ^ 2
 nlinarith only [p,sq_nonneg (u x)]
set_option maxRecDepth 10000 in
lemma lowerB (H:Lo.Facts) : rep-ons/2-312*(1/√(2*π*we))-312*eps-2*∑ i∈range 97,wt (ty i)≤ quantity := by
 refine (regular_molecule _ _ _).le_groundEnergy_iff_states.2 fun u ⟨a,b,p,n⟩=>?_
 --> u : (Fin 312 → Space) → ℝ;  x✝ : (molecule 312 156 nuclei).IsState u;  a : ContDiff ℝ (↑⊤) u
 --> b : HasCompactSupport u;  p : (molecule 312 156 nuclei).Allowed u
 --> n : ∫ (x : Fin 312 → Space), u x ^ 2 = 1  ⊢ … ≤ (molecule 312 156 nuclei).energy u
 have w (t):0≤ wt t:=by unfold wt;/-> ⊢ 0 ≤ if t = 0 then 0 else 3 * gy t ^ 2 / 8 -/ positivity
 have F (s):=filling_squares (up:=156) s (by omega) p ⟨a,b⟩ vW (fun i k=>(orbN H (mem_range.1 k)).1) (fun i _=>w (ty i)) (oneB H)
 --> F : ∀ (s : ℕ), (↑(spinCount 312 156 s) * -eps - ∑ a ∈ range 97, wt (ty a) * ∫ (y : Space), orb (ty a) (pos XX a) y ^ 2) * ∫ (x : Config 312), u x ^ 2 ≤ ∑ i with spin 156 i = s, ((∫ (x : Config 312), gradSqOf i u x) / 2 + ∫ (x : Config 312), vv (x i) * u x ^ 2)
 have S:=add_spins (F 0) (F 1)
 --> S : ((↑(spinCount 312 156 0) * -eps - ∑ a ∈ range 97, wt (ty a) * ∫ (y : Space), orb (ty a) (pos XX a) y ^ 2) * ∫ (x : Config 312), u x ^ 2) + (↑(spinCount 312 156 1) * -eps - ∑ a ∈ range 97, wt (ty a) * ∫ (y : Space), orb (ty a) (pos XX a) y ^ 2) * ∫ (x : Config 312), u x ^ 2 ≤ ∑ i, ((∫ (x : Config 312), gradSqOf i u x) / 2 + ∫ (x : Config 312), vv (x i) * u x ^ 2)
 have M:=many ⟨a,b⟩ (potB H)
 --> M : ∑ i, ((∫ (x : Config 312), gradSqOf i u x) / 2 + ∫ (x : Config 312), vv (x i) * u x ^ 2) + (rep - ons / 2 - 312 * (1 / √(2 * π * we))) * ∫ (x : Config 312), u x ^ 2 ≤ (molecule 312 156 nuclei).energy u
 have N:=sum_le_sum fun i k=>mul_le_of_le_one_right (w (ty i)) (orbN H (mem_range.1 k)).2
 --> N : ∑ i ∈ range 97, wt (ty i) * ∫ (x : Space), orb (ty i) (pos XX i) x ^ 2 ≤ ∑ i ∈ range 97, wt (ty i)
 rw [n] at S M
 --> S : … * 1 + … * 1 ≤ …;  M : … + … * 1 ≤ (molecule 312 156 nuclei).energy u
 rw [show spinCount 312 156 0=156 by rfl,show spinCount 312 156 1=156 by rfl] at S
 --> S : (↑156 * -eps - …) * 1 + (↑156 * -eps - …) * 1 ≤ …
 push_cast at S
 --> S : (156 * -eps - …) * 1 + (156 * -eps - …) * 1 ≤ …
 linarith only [S,M,N]
end

-- Module Up
def Up.Facts : Prop :=
  (∀ «i» : ℕ, «i» < (236 : ℕ) → ((0 : ℝ) < (Numerics.«ex» «i»))) ∧
  (∀ «i» : ℕ, «i» < (156 : ℕ) → ((0 : ℝ) < (Numerics.«WW» «i» «i»))) ∧
  ((((Numerics.«rep» + (∑ «i» ∈ Finset.range (236 : ℕ), (∑ «j» ∈ Finset.range (236 : ℕ), (((Numerics.«PP» «i» «j») + (Numerics.«PP» «i» «j»)) * (Numerics.«HH» «i» «j»))))) + ((∑ «i» ∈ Finset.range (236 : ℕ), (∑ «j» ∈ Finset.range («i» + (1 : ℕ)), ((if («j» = «i») then ((1 : ℝ)) else ((2 : ℝ))) * (∑ «k» ∈ Finset.range (236 : ℕ), (∑ «l» ∈ Finset.range («k» + (1 : ℕ)), ((if («l» = «k») then ((1 : ℝ)) else ((2 : ℝ))) * (Numerics.«scr» (Numerics.«cf» «i» «j» «k» «l») «i» «j» «k» «l»))))))) / (2 : ℝ)))) < (-(1763.8 : ℝ))) ∧
  True
section
open QM Numerics Finset
noncomputable def bas (i:ℕ) := gto (ex i) (pos ce i) (fun _=>0)
lemma tri (n) (f:ℕ→ℕ→ℝ) : ∑ i∈range n,∑ j∈range n,f i j=∑ i∈range n,∑ j∈range (i+1),(if j=i then 1 else 2)*((f i j+f j i)/2) := by
 induction n with
 --> ⊢ ∑ i ∈ range 0, ∑ j ∈ range 0, f i j = ∑ i ∈ range 0, …
 | zero => simp
 | succ n h =>
  --> h : ∑ i ∈ range n, ∑ j ∈ range n, f i j = ∑ i ∈ range n, ∑ j ∈ range (i + 1), (if j = i then 1 else 2) * ((f i j + f j i) / 2)
  --> ⊢ ∑ i ∈ range (n + 1), ∑ j ∈ range (n + 1), f i j = ∑ i ∈ range (n + 1), …
  conv_rhs => rw [sum_range_succ,←h,sum_range_succ]
  --> ⊢ … = ∑ i ∈ range n, ∑ j ∈ range n, f i j + (∑ x ∈ range n, (if x = n then 1 else 2) * ((f n x + f x n) / 2) + (if n = n then 1 else 2) * ((f n n + f n n) / 2))
  have : ∑ j∈range n,(if j=n then 1 else 2)*((f n j+f j n)/2)=∑ j∈range n,(f n j+f j n) := sum_congr rfl fun j h=>by rw [if_neg (mem_range.1 h).ne];/-> j : ℕ;  h : j ∈ range n  ⊢ 2 * ((f n j + f j n) / 2) = f n j + f j n -/ ring
  rw [this];simp [sum_range_succ,sum_add_distrib];/-> ⊢ ∑ x ∈ range n, ∑ j ∈ range n, f x j + ∑ j ∈ range n, f n j + (∑ x ∈ range n, f x n + f n n) = ∑ x ∈ range n, ∑ j ∈ range n, f x j + (∑ j ∈ range n, f n j + ∑ x ∈ range n, f x n + f n n) -/ ring
lemma hc0 (p X) : hermiteCoulomb 0 p ![0,0,0] X=boys 0 (p*(X 0^2+X 1^2+X 2^2)) := by
 rw [hermiteCoulomb_eq_sum]
 have h (x:ℝ):qm_gauss_coefficient 0 0 x=1:=by rw [qm_gauss_coefficient];simp
 simp [h]
lemma ggE {i j k l} (a:0<ex i) (b:0<ex j) (c:0<ex k) (d:0<ex l) : ∫ y,∫ z,(bas i*bas j) y*(bas k*bas l) z/‖y-z‖=GG i j k l := by
 simp only [Pi.mul_apply,bas]
 --> ⊢ ∫ (y : Space) (z : Space), gto (ex i) (pos ce i) (fun x => 0) y * gto (ex j) (pos ce j) (fun x => 0) y * (gto (ex k) (pos ce k) (fun x => 0) z * gto (ex l) (pos ce l) (fun x => 0) z) / ‖y - z‖ = GG i j k l
 rw [gto_repulsion (add_pos a b) (add_pos c d)]
 simp [hermiteSum,hc0,GG,KK,pe,pc,s3,prod_range_succ,productCentre,pos_ap,←div_div]
 ring
lemma hhE {i j} (a:0<ex i) (b:0<ex j) : form₁ (fun y=> -(nuclei.map fun n=>n.1/‖y-n.2‖).sum) (bas i) (bas j)=HH i j := by
 have A:Trial (bas i) := by unfold bas;/-> ⊢ Trial (gto (ex i) (pos ce i) fun x => 0) -/ fun_prop (disch:=assumption)
 have B:Trial (bas j) := by unfold bas;/-> ⊢ Trial (gto (ex j) (pos ce j) fun x => 0) -/ fun_prop (disch:=assumption)
 simp only [nsum]
 --> ⊢ form₁ (fun y => -∑ a ∈ range 97, ZZ a / ‖y - pos XX a‖) (bas i) (bas j) = HH i j
 rw [form₁_eq (by fun_prop) A B,HH,sub_eq_add_neg]
 --> ⊢ ∑ k, (∫ (x : Space), pd (unit k) (bas i) x * pd (unit k) (bas j) x) / 2 + ∫ (x : Space), (-∑ a ∈ range 97, ZZ a / ‖x - pos XX a‖) * (bas i x * bas j x) = (∑ k ∈ range 3, ∏ l ∈ range 3, if l = k then qm_slopes (ex i) (ce i l) 0 (ex j) (ce j l) 0 else qm_overlap (ex i) (ce i l) 0 (ex j) (ce j l) 0) / 2 + -∑ n ∈ range 97, ZZ n * (2 * Real.pi * KK i j * boys 0 (pe i j * ∑ k ∈ range 3, (pc i j k - XX n k) ^ 2))
 refine congrArg₂ _ ?_ ?_
 --> ⊢ ∑ k, (∫ (x : Space), pd (unit k) (bas i) x * pd (unit k) (bas j) x) / 2 = (∑ k ∈ range 3, ∏ l ∈ range 3, if l = k then qm_slopes (ex i) (ce i l) 0 (ex j) (ce j l) 0 else qm_overlap (ex i) (ce i l) 0 (ex j) (ce j l) 0) / 2
 · simp only [bas,gto_slopes (add_pos a b),Finset.sum_range,Finset.prod_range,pos_ap,Fin.val_inj];/-> ⊢ ∑ x, (∏ x_1, if x_1 = x then qm_slopes (ex i) (ce i ↑x_1) 0 (ex j) (ce j ↑x_1) 0 else qm_overlap (ex i) (ce i ↑x_1) 0 (ex j) (ce j ↑x_1) 0) / 2 = (∑ x, ∏ x_1, if x_1 = x then qm_slopes (ex i) (ce i ↑x_1) 0 (ex j) (ce j ↑x_1) 0 else qm_overlap (ex i) (ce i ↑x_1) 0 (ex j) (ce j ↑x_1) 0) / 2 -/ rw [sum_div]
 --> ⊢ ∫ (x : Space), (-∑ a ∈ range 97, ZZ a / ‖x - pos XX a‖) * (bas i x * bas j x) = -∑ n ∈ range 97, ZZ n * (2 * Real.pi * KK i j * boys 0 (pe i j * ∑ k ∈ range 3, (pc i j k - XX n k) ^ 2))
 simp only [neg_mul,integral_neg,sum_mul]
 --> ⊢ -∫ (a : Space), ∑ i_1 ∈ range 97, ZZ i_1 / ‖a - pos XX i_1‖ * (bas i a * bas j a) = …
 rw [integral_finset_sum _ (fun _ _=>by fun_prop)]
 --> ⊢ -∑ i_1 ∈ range 97, ∫ (a : Space), … = …
 refine congrArg _ (sum_congr rfl fun n _=>?_)
 --> n : ℕ;  x✝ : n ∈ range 97  ⊢ ∫ (a : Space), ZZ n / ‖a - pos XX n‖ * (bas i a * bas j a) = …
 simp_rw [div_eq_mul_one_div (ZZ n),mul_assoc (ZZ n)]
 --> ⊢ ∫ (a : Space), ZZ n * (1 / ‖a - pos XX n‖ * (bas i a * bas j a)) = …
 rw [integral_const_mul,bas,bas,gto_coulomb (add_pos a b)]
 --> ⊢ ZZ n * (2 * Real.pi / (ex i + ex j) * hermiteSum (ex i) (pos ce i) (fun x => 0) (ex j) (pos ce j) (fun x => 0) fun t => hermiteCoulomb 0 (ex i + ex j) t (productCentre (ex i) (pos ce i) (ex j) (pos ce j) - pos XX n)) = …
 refine congrArg _ ?_
 --> ⊢ … = 2 * Real.pi * KK i j * …
 simp [hermiteSum,hc0,KK,pe,pc,s3,prod_range_succ,productCentre,pos_ap]
 ring
lemma upperB (h:Up.Facts) : quantity< -1763.8 := by
 obtain ⟨a,b,c⟩:=h
 --> a : ∀ i < 236, 0 < ex i;  b : ∀ i < 156, 0 < WW i i
 --> c : rep + ∑ i ∈ range 236, ∑ j ∈ range 236, (PP i j + PP i j) * HH i j + (∑ i ∈ range 236, ∑ j ∈ range (i + 1), (if j = i then 1 else 2) * ∑ k ∈ range 236, ∑ l ∈ range (k + 1), (if l = k then 1 else 2) * scr (cf i j k l) i j k l) / 2 < -1763.8 ∧ True
 have T:∀i<236,Trial (bas i) := fun i h=>by have:=a i h;unfold bas;/-> i : ℕ;  h : i < 236;  this : 0 < ex i  ⊢ Trial (gto (ex i) (pos ce i) fun x => 0) -/ fun_prop (disch:=assumption)
 have O:=orbitals_of_gramSchmidt (U:=UU) T SS co WW (fun i h j k=>by
  --> i : ℕ;  h : i < 236;  j : ℕ;  k : j < 236  ⊢ ∫ (y : Space), bas i y * bas j y = SS i j
  simp only [bas,gto_overlap (add_pos (a i h) (a j k)),SS,Finset.prod_range,pos_ap]) (fun j _ i _=>by rw [WW];first|rfl|simp [SC,Finset.sum_range]) (fun i p=>by rw [UU] <;> simp [Finset.sum_range]) b
 --> O : Orbitals 156 (combine 236 bas UU)
 obtain ⟨t,p,n⟩:=occupy_spec (N:=312) O O rfl
 --> t : Trial (occupy 312 156 (combine 236 bas UU) (combine 236 bas UU))
 --> p : Pauli 156 (occupy 312 156 (combine 236 bas UU) (combine 236 bas UU))
 --> n : ∫ (x : Config 312), occupy 312 156 (combine 236 bas UU) (combine 236 bas UU) x ^ 2 = 1
 refine (regular_molecule _ _ _).groundEnergy_lt ((smoothable_pauli 156).admits t p) ?_
 --> ⊢ (molecule 312 156 nuclei).energy (occupy 312 156 (combine 236 bas UU) (combine 236 bas UU)) < -1763.8 * ∫ (x : Config 312), occupy 312 156 (combine 236 bas UU) (combine 236 bas UU) x ^ 2
 rw [n,mul_one,←form_self,(elements_molecule 312 156 nuclei).density (P:=PP) (Q:=PP) T O O rfl (fun _ _=>rfl) (fun _ _=>rfl),nrep]
 --> ⊢ rep + ∑ p ∈ range 236, ∑ q ∈ range 236, (PP p q + PP p q) * form₁ (fun y => -(List.map (fun n => n.1 / ‖y - n.2‖) nuclei).sum) (bas p) (bas q) + (∑ p ∈ range 236, ∑ q ∈ range 236, ∑ r ∈ range 236, ∑ s ∈ range 236, ((PP p q + PP p q) * (PP r s + PP r s) - PP p s * PP q r - PP p s * PP q r) * ∫ (y : Space) (z : Space), (bas p * bas q) y * (bas r * bas s) z / ‖y - z‖) / 2 < -1763.8
 refine lt_of_le_of_lt (add_le_add (add_le_add le_rfl ?_) (div_le_div_of_nonneg_right ?_ zero_le_two)) c.1
 --> ⊢ … ≤ ∑ i ∈ range 236, ∑ j ∈ range 236, (PP i j + PP i j) * HH i j
 · exact sum_le_sum fun i h=>sum_le_sum fun j k=>by rw [hhE (a i (mem_range.1 h)) (a j (mem_range.1 k))]
 --> ⊢ ∑ p ∈ range 236, … ≤ ∑ i ∈ range 236, ∑ j ∈ range (i + 1), (if j = i then 1 else 2) * ∑ k ∈ range 236, ∑ l ∈ range (k + 1), (if l = k then 1 else 2) * scr (cf i j k l) i j k l
 rw [tri]
 refine sum_le_sum fun i hi=>sum_le_sum fun j hj=>mul_le_mul_of_nonneg_left ?_ (by positivity)
 --> i : ℕ;  hi : i ∈ range 236;  j : ℕ;  hj : j ∈ range (i + 1)
 --> ⊢ ((∑ r ∈ range 236, ∑ s ∈ range 236, ((PP i j + PP i j) * (PP r s + PP r s) - PP i s * PP j r - PP i s * PP j r) * ∫ (y : Space) (z : Space), (bas i * bas j) y * (bas r * bas s) z / ‖y - z‖) + ∑ r ∈ range 236, ∑ s ∈ range 236, ((PP j i + PP j i) * (PP r s + PP r s) - PP j s * PP i r - PP j s * PP i r) * ∫ (y : Space) (z : Space), (bas j * bas i) y * (bas r * bas s) z / ‖y - z‖) / 2 ≤ …
 simp only [←sum_add_distrib,sum_div]
 --> ⊢ ∑ x ∈ range 236, ∑ i_1 ∈ range 236, ((((PP i j + PP i j) * (PP x i_1 + PP x i_1) - PP i i_1 * PP j x - PP i i_1 * PP j x) * ∫ (y : Space) (z : Space), (bas i * bas j) y * (bas x * bas i_1) z / ‖y - z‖) + ((PP j i + PP j i) * (PP x i_1 + PP x i_1) - PP j i_1 * PP i x - PP j i_1 * PP i x) * ∫ (y : Space) (z : Space), (bas j * bas i) y * (bas x * bas i_1) z / ‖y - z‖) / 2 ≤ …
 rw [tri]
 refine sum_le_sum fun k hk=>sum_le_sum fun l hl=>mul_le_mul_of_nonneg_left ?_ (by positivity)
 --> k : ℕ;  hk : k ∈ range 236;  l : ℕ;  hl : l ∈ range (k + 1)  ⊢ (long)
 rw [mem_range] at hi hj hk hl
 --> hi : i < 236;  hj : j < i + 1;  hk : k < 236;  hl : l < k + 1  ⊢ (long)
 replace hj:j<236:=by omega
 replace hl:l<236:=by omega
 have I:=a i hi;have J:=a j hj;have K:=a k hk;have L:=a l hl
 --> I : 0 < ex i;  J : 0 < ex j;  K : 0 < ex k;  L : 0 < ex l  ⊢ (long)
 have ps (i j):PP i j=PP j i:=by simp only [PP,mul_comm]
 rw [mul_comm (bas j) (bas i),mul_comm (bas l) (bas k),ggE I J K L,ps j i,ps l k]
 --> ⊢ ((((PP i j + PP i j) * (PP k l + PP k l) - PP i l * PP j k - PP i l * PP j k) * GG i j k l + ((PP i j + PP i j) * (PP k l + PP k l) - PP j l * PP i k - PP j l * PP i k) * GG i j k l) / 2 + (((PP i j + PP i j) * (PP k l + PP k l) - PP i k * PP j l - PP i k * PP j l) * GG i j k l + ((PP i j + PP i j) * (PP k l + PP k l) - PP j k * PP i l - PP j k * PP i l) * GG i j k l) / 2) / 2 ≤ scr (cf i j k l) i j k l
 have R (i) (hi:i<236) (j) (hj:j<236):Rapid (bas i*bas j):=by
  have:=T i hi;have:=T j hj
  --> this✝ : Trial (bas i);  this : Trial (bas j)
  show Rapid fun x=>bas i x*bas j x
  fun_prop
 have P:=posKernel_coulomb (u:=![bas i*bas j,bas k*bas l]) (Fin.forall_fin_two.2 ⟨R i hi j hj,R k hk l hl⟩)
 --> P : PosKernel fun a b => ∫ (x : Space) (y : Space), ![bas i * bas j, bas k * bas l] a x * ![bas i * bas j, bas k * bas l] b y / ‖x - y‖
 have D:=discrim_le_zero (a:=GD i j) (b:=2*GG i j k l) (c:=GD k l) fun x=>by
  --> x : ℝ  ⊢ 0 ≤ GD i j * (x * x) + 2 * GG i j k l * x + GD k l
  have h:=P.nonneg 2 ![x,1] id
  --> h : 0 ≤ ∑ i_1, ∑ j_1, (![x, 1] i_1 * ∫ (x : Space) (y : Space), ![bas i * bas j, bas k * bas l] (id i_1) x * ![bas i * bas j, bas k * bas l] (id j_1) y / ‖x - y‖) * ![x, 1] j_1
  have s:=P.symm 1 0
  --> s : ∫ (x : Space) (y : Space), ![bas i * bas j, bas k * bas l] 1 x * ![bas i * bas j, bas k * bas l] 0 y / ‖x - y‖ = ∫ (x : Space) (y : Space), ![bas i * bas j, bas k * bas l] 0 x * ![bas i * bas j, bas k * bas l] 1 y / ‖x - y‖
  simp only [Fin.sum_univ_two,id,Matrix.cons_val_zero,Matrix.cons_val_one] at h s
  --> s : ∫ (x : Space) (y : Space), (bas k * bas l) x * (bas i * bas j) y / ‖x - y‖ = ∫ (x : Space) (y : Space), (bas i * bas j) x * (bas k * bas l) y / ‖x - y‖
  --> h : 0 ≤ (x * ∫ (x : Space) (y : Space), (bas i * bas j) x * (bas i * bas j) y / ‖x - y‖) * x + (x * ∫ (x : Space) (y : Space), (bas i * bas j) x * (bas k * bas l) y / ‖x - y‖) * 1 + ((1 * ∫ (x : Space) (y : Space), (bas k * bas l) x * (bas i * bas j) y / ‖x - y‖) * x + (1 * ∫ (x : Space) (y : Space), (bas k * bas l) x * (bas k * bas l) y / ‖x - y‖) * 1)
  rw [s,ggE I J K L,ggE I J I J,ggE K L K L] at h
  --> h : 0 ≤ x * GG i j i j * x + x * GG i j k l * 1 + (1 * GG i j k l * x + 1 * GG k l k l * 1)
  unfold GD;/-> ⊢ 0 ≤ GG i j i j * (x * x) + 2 * GG i j k l * x + GG k l k l -/ linarith only [h]
 --> D : discrim (GD i j) (2 * GG i j k l) (GD k l) ≤ 0
 have D:GG i j k l^2≤GD i j*GD k l:=by unfold discrim at D;/-> D : (2 * GG i j k l) ^ 2 - 4 * GD i j * GD k l ≤ 0 -/ linarith only [D]
 have S (c):c*GG i j k l≤ scr c i j k l:=by
  unfold scr;split_ifs with h
  --> h : c ^ 2 * (GD i j * GD k l) < 1e-20  ⊢ c * GG i j k l ≤ 1e-10
  · apply le_of_sq_le_sq _ (by norm_num)
    --> ⊢ (c * GG i j k l) ^ 2 ≤ 1e-10 ^ 2
    linarith only [h,mul_le_mul_of_nonneg_left D (sq_nonneg c)]
  --> h : ¬c ^ 2 * (GD i j * GD k l) < 1e-20  ⊢ c * GG i j k l ≤ c * GG i j k l
  · rfl
 refine le_trans (le_of_eq ?_) (S _)
 --> ⊢ … = cf i j k l * GG i j k l
 unfold cf;/-> ⊢ … = (4 * PP i j * PP k l - PP i l * PP j k - PP i k * PP j l) * GG i j k l -/ ring
end

-- Module Main
theorem Facts.Lo (h : _root_.Facts) : Lo.Facts := …  -- left out, as it's much like another proof
theorem Facts.Up (h : _root_.Facts) : Up.Facts :=
  ⟨h.2.2.2.2.2.2.2.2.2.1, h.2.2.2.2.2.2.2.2.2.2.1, h.2.2.2.2.2.2.2.2.2.2.2.1, trivial⟩
section
theorem main : Facts → Claim (-2709.97) ∧ ¬Claim (-1763.8) := fun h => ⟨le_trans h.Lo.2.2.2.2.2.2.2.2.1 (lowerB h.Lo), not_le.2 (upperB h.Up)⟩
end
```
